# The free energy of He₂BH⁺: bounds proved in Lean

## Problem

I want rigorous lower and upper bounds on the Helmholtz free energy of the cluster He₂BH⁺ in a cavity, −T log Tr exp(−H/T), in hartree. The temperature T is 0.32 hartree, and the trace runs over all states of exactly 9 electrons, with all their spin states. A hard wall, on which the wave function vanishes, keeps the electrons inside a box about the origin, where |x|, |y| and |z| are below 4.4, 6.9 and 5.9 bohr. Otherwise the Hamiltonian is the nonrelativistic Coulomb one, with fixed point nuclei, and the energy includes their repulsion. The Lean file below gives their positions in bohr.

## Result

The exact value is between -117.3 and -19.2. The bounds differ by 84% of the size of the lower one.

## The claim in Lean 4

```lean
import Mathlib

open MeasureTheory

abbrev Space := EuclideanSpace ℝ (Fin 3)

/-- `N` quantum particles: their masses, their potential energy, and a condition on their wave function. -/
structure Particles (N : ℕ) where
  mass : Fin N → ℝ
  potential : (Fin N → Space) → ℝ
  Allowed : ((Fin N → Space) → ℝ) → Prop

def Particles.IsState {N : ℕ} (S : Particles N) (ψ : (Fin N → Space) → ℝ) : Prop :=
  ContDiff ℝ (⊤ : ℕ∞) ψ ∧ HasCompactSupport ψ ∧ S.Allowed ψ ∧ ∫ x, ψ x ^ 2 = 1

noncomputable def kinetic {N : ℕ} (mass : Fin N → ℝ) (ψ : (Fin N → Space) → ℝ)
    (x : Fin N → Space) : ℝ :=
  ∑ i, ∑ k, fderiv ℝ ψ x (Pi.single i (EuclideanSpace.single k 1)) ^ 2 / (2 * mass i)

noncomputable def Particles.energy {N : ℕ} (S : Particles N) (ψ : (Fin N → Space) → ℝ) : ℝ :=
  ∫ x, (kinetic S.mass ψ x + S.potential x * ψ x ^ 2)

noncomputable def Particles.groundEnergy {N : ℕ} (S : Particles N) : ℝ :=
  sInf (S.energy '' {ψ | S.IsState ψ})

/-- The Pauli principle for electrons, of which the first `up` have spin up and the rest spin down. -/
def Pauli {N : ℕ} (up : ℕ) (ψ : (Fin N → Space) → ℝ) : Prop :=
  ∀ i j : Fin N, i ≠ j → (i.val < up ↔ j.val < up) → ∀ x, ψ (x ∘ Equiv.swap i j) = -ψ x

/-- The Coulomb energy of electrons at `x`, among nuclei given as (charge, position). -/
noncomputable def coulomb {N : ℕ} (nuclei : List (ℝ × Space)) (x : Fin N → Space) : ℝ :=
  ∑ i, ((∑ j ∈ Finset.Iio i, 1 / ‖x i - x j‖) - (nuclei.map fun n => n.1 / ‖x i - n.2‖).sum)

/-- The Coulomb repulsion of the nuclei, with each pair counted once. -/
noncomputable def nuclearRepulsion : List (ℝ × Space) → ℝ
  | [] => 0
  | n :: rest => (rest.map fun m => n.1 * m.1 / ‖n.2 - m.2‖).sum + nuclearRepulsion rest

/-- `N` electrons, `up` of them with spin up, among fixed nuclei. -/
noncomputable def molecule (N up : ℕ) (nuclei : List (ℝ × Space)) : Particles N where
  mass _ := 1
  potential x := coulomb nuclei x + nuclearRepulsion nuclei
  Allowed := Pauli up

/-- The same particles, with a further condition on their wave function. -/
def Particles.restrict {N : ℕ} (S : Particles N) (P : ((Fin N → Space) → ℝ) → Prop) : Particles N :=
  { S with Allowed := fun ψ => S.Allowed ψ ∧ P ψ }

/-- The same particles, with `V` added to their potential energy. -/
def Particles.perturb {N : ℕ} (S : Particles N) (V : (Fin N → Space) → ℝ) : Particles N :=
  { S with potential := fun x => S.potential x + V x }

/-- The energy levels, by the min-max principle. They are counted from 0, with multiplicity. -/
noncomputable def Particles.level {N : ℕ} (S : Particles N) (k : ℕ) : ℝ :=
  sInf {E | ∃ ψ : Fin (k + 1) → (Fin N → Space) → ℝ, ∀ c : Fin (k + 1) → ℝ, ∑ a, c a ^ 2 = 1 →
    S.IsState (∑ a, c a • ψ a) ∧ S.energy (∑ a, c a • ψ a) ≤ E}

noncomputable def mean {N : ℕ} (f ψ : (Fin N → Space) → ℝ) : ℝ :=
  ∫ x, f x * ψ x ^ 2

/-- The value of `A` in the ground state, or its least value if there are several: the lower limit of
`A ψ` as the energy of `ψ` tends to the lowest. -/
noncomputable def Particles.groundValue {N : ℕ} (S : Particles N) (A : ((Fin N → Space) → ℝ) → ℝ) : ℝ :=
  sSup {a | ∃ ε > 0, ∀ ψ, S.IsState ψ → S.energy ψ ≤ S.groundEnergy + ε → a ≤ A ψ}

/-- The same particles, kept inside `region` by a hard wall. -/
def Particles.confine {N : ℕ} (S : Particles N) (region : Set Space) : Particles N :=
  S.restrict fun ψ => ∀ x, ψ x ≠ 0 → ∀ i, x i ∈ region

/-- The trace of exp(-H / T), as a supremum over finite orthonormal families of states. -/
noncomputable def Particles.partitionFunction {N : ℕ} (S : Particles N) (T : ℝ) : ℝ :=
  sSup {Z | ∃ (n : ℕ) (ψ : Fin n → (Fin N → Space) → ℝ), (∀ a, S.IsState (ψ a)) ∧
    (∀ a b, a ≠ b → ∫ x, ψ a x * ψ b x = 0) ∧ Z = ∑ a, Real.exp (-S.energy (ψ a) / T)}

noncomputable def nuclei : List (ℝ × Space) :=
  [(5, !₂[0.412, -1.495, 0]), (1, !₂[-1.817, -2.013, 0]), (2, !₂[-0.061, 2.372, 2.634]),
   (2, !₂[-0.061, 2.372, -2.634])]

def region : Set Space :=
  {r | |r 0| < 4.4 ∧ |r 1| < 6.9 ∧ |r 2| < 5.9}

noncomputable def quantity : ℝ :=
  -0.32 * Real.log (∑ up ∈ Finset.range 10,
    ((molecule 9 up nuclei).confine region).partitionFunction 0.32)

def Claim (bound : ℝ) : Prop :=
  bound ≤ quantity
```

No numerical facts are assumed, so `Facts` below is just `True`.

## Proof

Comments that start with `-->` or `/->` are Lean's own output: what is new in the first goal and its hypotheses before the next tactic, apart from very long entries. In them, … is a subterm that hasn't changed since that goal or hypothesis was last shown.

```lean
-- Left out here: 1304 repetitive declarations (Config, unit, unitOf, …, newton_shells).
section
open QM Real
noncomputable section
open scoped FourierTransform
abbrev VV := EuclideanSpace ℝ (Fin 9 × Fin 3)
def LL : Config 9 ≃L[ℝ] VV := LinearEquiv.toContinuousLinearEquiv
 {toFun := fun x => WithLp.toLp 2 fun p => x p.1 p.2
  invFun := fun v i => WithLp.toLp 2 fun k => v (i,k)
  map_add' := fun _ _ => rfl, map_smul' := fun _ _ => rfl, left_inv := fun _ => rfl, right_inv := fun _ => rfl}
lemma mpL : MeasurePreserving LL := …  -- left out, as it's much like another proof
lemma intL (f:VV→ℝ) : ∫ v, f v = ∫ x, f (LL x) := (mpL.integral_comp LL.toHomeomorph.measurableEmbedding f).symm
def sw {f:Config 9→ℝ} (h:Test f) : SchwartzMap VV ℂ :=
 HasCompactSupport.toSchwartzMap (f:=fun v => (f (LL.symm v):ℂ))
 ((h.compact.comp_homeomorph LL.symm.toHomeomorph).comp_left Complex.ofReal_zero)
 (Complex.ofRealCLM.contDiff.comp (h.smooth.comp LL.symm.contDiff))
lemma swa {f} (h:Test f) (v) : sw h v = f (LL.symm v) := rfl
def rho {f:Config 9→ℝ} (h:Test f) (v:VV) : ℝ := ‖𝓕 (sw h) v‖^2
lemma ri {f} (h:Test f) : Integrable (rho h) := ((𝓕 (sw h)).memLp 2 volume).norm.integrable_sq
lemma rn {f} (h:Test f) : ∫ v, rho h v = ∫ x, f x^2 := by
 unfold rho; rw [SchwartzMap.integral_norm_sq_fourier,intL]; /-> ⊢ ∫ (x : Config 9), ‖(sw h) (LL x)‖ ^ 2 = ∫ (x : Config 9), f x ^ 2 -/ simp [swa]
lemma rd {f} (h:Test f) (p:Fin 9×Fin 3) (v) : rho (h.pd (unitOf p.1 p.2)) v = 4*π^2*v p^2*rho h v := by
 have e : LL.symm (EuclideanSpace.single p 1)=unitOf p.1 p.2 := by
  ext i k
  --> i : Fin 9;  k : Fin 3  ⊢ (LL.symm (EuclideanSpace.single p 1) i).ofLp k = (unitOf p.1 p.2 i).ofLp k
  change (EuclideanSpace.single p (1:ℝ)) (i,k)=_
  --> ⊢ (EuclideanSpace.single p 1).ofLp (i, k) = (unitOf p.1 p.2 i).ofLp k
  by_cases a:i=p.1 <;> simp [unitOf,QM.unit,Prod.ext_iff,a]
 have : sw (h.pd (unitOf p.1 p.2)) = LineDeriv.lineDerivOp (EuclideanSpace.single p (1:ℝ)) (sw h) := by
  ext w
  --> w : VV  ⊢ (sw ⋯) w = (LineDeriv.lineDerivOp (EuclideanSpace.single p 1) (sw h)) w
  have d : HasFDerivAt (sw h) _ w := Complex.ofRealCLM.hasFDerivAt.comp w ((h.differentiable _).hasFDerivAt.comp w LL.symm.hasFDerivAt)
  --> d : HasFDerivAt (⇑(sw h)) (Complex.ofRealCLM ∘SL fderiv ℝ f (LL.symm w) ∘SL ↑LL.symm) w
  rw [SchwartzMap.lineDerivOp_apply_eq_fderiv,d.fderiv]; /-> ⊢ (sw ⋯) w = (Complex.ofRealCLM ∘SL fderiv ℝ f (LL.symm w) ∘SL ↑LL.symm) (EuclideanSpace.single p 1) -/ simp [swa,pd,e]
 have g : (fun x:VV => inner ℝ x (EuclideanSpace.single p (1:ℝ))).HasTemperateGrowth := by fun_prop
 unfold rho
 --> ⊢ ‖(𝓕 (sw ⋯)) v‖ ^ 2 = 4 * π ^ 2 * v.ofLp p ^ 2 * ‖(𝓕 (sw h)) v‖ ^ 2
 rw [this,SchwartzMap.fourier_lineDerivOp_eq,SchwartzMap.smul_apply,SchwartzMap.smulLeftCLM_apply_apply g]
 --> ⊢ ‖(2 * ↑π * Complex.I) • inner ℝ v (EuclideanSpace.single p 1) • (𝓕 (sw h)) v‖ ^ 2 = …
 simp [mul_pow,EuclideanSpace.inner_single_right]; /-> ⊢ 2 ^ 2 * π ^ 2 * (v.ofLp p ^ 2 * ‖(𝓕 (sw h)) v‖ ^ 2) = 4 * π ^ 2 * v.ofLp p ^ 2 * ‖(𝓕 (sw h)) v‖ ^ 2 -/ ring
lemma gi {f} (h:Test f) : Integrable fun v => exp (-π*‖v‖^2)*rho h v :=
 (ri h).bdd_mul (c:=1) (Continuous.aestronglyMeasurable (by fun_prop)) (.of_forall fun v => by simp; /-> ⊢ 0 ≤ π * ‖v‖ ^ 2 -/ positivity)
def KK (f:Config 9→ℝ) := ∑ i, ∫ x, gradSqOf i f x
lemma jen {f} (h:Test f) (n:∫ x,f x^2=1) : exp (-(KK f/(4*π))) ≤ ∫ v, exp (-π*‖v‖^2)*rho h v := by
 let q := fun v => ∑ p:Fin 9×Fin 3, rho (h.pd (unitOf p.1 p.2)) v
 have qi : Integrable q := integrable_finsetSum _ fun _ _ => ri _
 have qk : ∫ v,q v=KK f := by
  rw [integral_finsetSum _ fun _ _ => ri _]
  --> ⊢ ∑ i, ∫ (a : VV), rho ⋯ a = KK f
  simp (disch:=fun_prop) only [rn,KK,gradSqOf,integral_finsetSum,Fintype.sum_prod_type]
 set t := KK f/(4*π) with ht
 --> ⊢ rexp (-t) ≤ ∫ (v : VV), rexp (-π * ‖v‖ ^ 2) * rho h v
 have a := (ri h).const_mul (1+t)
 --> a : Integrable (fun x => (1 + t) * rho h x) volume
 have b := qi.div_const (4*π)
 --> b : Integrable (fun x => q x / (4 * π)) volume
 calc _ = ∫ v, exp (-t)*((1+t)*rho h v-q v/(4*π)) := by
       rw [integral_const_mul,integral_sub a b,integral_const_mul,integral_div,qk,rn,n,←ht]; /-> ⊢ rexp (-t) = rexp (-t) * ((1 + t) * 1 - t) -/ ring
  _ ≤ _ := integral_mono ((a.sub b).const_mul _) (gi h) fun v => by
   --> v : VV  ⊢ rexp (-t) * ((1 + t) * rho h v - q v / (4 * π)) ≤ rexp (-π * ‖v‖ ^ 2) * rho h v
   have e : q v/(4*π)=π*‖v‖^2*rho h v := by
    simp only [q,rd h,←Finset.sum_mul,←Finset.mul_sum,EuclideanSpace.real_norm_sq_eq]; /-> ⊢ (4 * π ^ 2 * ∑ i, v.ofLp i ^ 2) * rho h v / (4 * π) = (π * ∑ x, v.ofLp x ^ 2) * rho h v -/ field_simp
   have := mul_le_mul_of_nonneg_left (add_one_le_exp (t+ -π*‖v‖^2)) (exp_pos (-t)).le
   --> this : rexp (-t) * (t + -π * ‖v‖ ^ 2 + 1) ≤ rexp (-t) * rexp (t + -π * ‖v‖ ^ 2)
   rw [←exp_add,neg_add_cancel_left] at this
   --> this : rexp (-t) * (t + -π * ‖v‖ ^ 2 + 1) ≤ rexp (-π * ‖v‖ ^ 2)
   have := mul_le_mul_of_nonneg_right this (show 0≤rho h v from sq_nonneg _)
   --> this : rexp (-t) * (t + -π * ‖v‖ ^ 2 + 1) * rho h v ≤ rexp (-π * ‖v‖ ^ 2) * rho h v
   simp only [e]; /-> ⊢ rexp (-t) * ((1 + t) * rho h v - π * ‖v‖ ^ 2 * rho h v) ≤ rexp (-π * ‖v‖ ^ 2) * rho h v -/ linarith
def ww : Fin 3→ℝ := ![4.4,6.9,5.9]
def BX : Set (Config 9) := Set.univ.pi fun _ => WithLp.ofLp ⁻¹' Set.Icc (-ww) ww
lemma vB : volume BX = ENNReal.ofReal 1432.992^9 := by
 rw [BX,volume_pi_pi,(PiLp.volume_preserving_ofLp (Fin 3)).measure_preimage measurableSet_Icc.nullMeasurableSet,Real.volume_Icc_pi,←ENNReal.ofReal_prod_of_nonneg (by intro i _; fin_cases i <;> norm_num [ww]),Fin.prod_const]
 --> ⊢ ENNReal.ofReal (∏ i, (ww i - (-ww) i)) ^ 9 = ENNReal.ofReal 1432.992 ^ 9
 congr 2; simp [Fin.prod_univ_three,ww]; /-> ⊢ (4.4 + 4.4) * (6.9 + 6.9) * (5.9 + 5.9) = 1432.992 -/ norm_num
lemma trace {n} (f:Fin n→ Config 9→ℝ) (h:∀ a,Test (f a)) (hn:∀ a,∫ x,f a x^2=1) (o:∀ a b,a≠b→∫ x,f a x*f b x=0) (s:∀ a,∀ x∉BX,f a x=0) : ∑ a,exp (-(KK (f a)/(4*π))) ≤ 2*1432.992^9 := by
 have : IsFiniteMeasure (volume.restrict BX) := ⟨by rw [Measure.restrict_apply_univ,vB]; /-> ⊢ ENNReal.ofReal 1432.992 ^ 9 < ⊤ -/ finiteness⟩
 have r (a) (g:Config 9→ℝ) : ∫ x in BX,f a x*g x=∫ x,f a x*g x := setIntegral_eq_integral_of_forall_compl_eq_zero fun x hx => by simp [s a x hx]
 have b (v:VV) (l:ℂ→L[ℝ]ℝ) (hl:∀ z,|l z|≤‖z‖) : ∑ a,l (𝓕 (sw (h a)) v)^2≤1432.992^9 := by
  let g := fun x => l (𝐞 (-inner ℝ (LL x) v))
  have g1 (x) : |g x|≤1 := (hl _).trans (Circle.norm_coe _).le
  have m : MemLp g 2 (volume.restrict BX) := .of_bound (Continuous.aestronglyMeasurable (by unfold g; fun_prop)) 1 (.of_forall g1)
  have B := QM.bessel (u:=f) Finset.univ (fun a _ => (h a).trial.memLp.restrict BX) (fun a _ b _ => by
   --> a : Fin n;  x✝¹ : a ∈ Finset.univ;  b : Fin n;  x✝ : b ∈ Finset.univ
   --> ⊢ ∫ (x : Config 9) in BX, f a x * f b x ∂volume = if a = b then 1 else 0
   rw [r]; split_ifs with e
   --> e : a = b  ⊢ ∫ (x : Config 9), f a x * f b x = 1
   · simpa [e,sq] using hn b
   --> e : ¬a = b  ⊢ ∫ (x : Config 9), f a x * f b x = 0
   · exact o a b e) m
  --> B : ∑ i, (∫ (x : Config 9) in BX, f i x * g x ∂volume) ^ 2 ≤ ∫ (x : Config 9) in BX, g x ^ 2 ∂volume
  have e (a) : l (𝓕 (sw (h a)) v)=∫ x in BX,f a x*g x := by
   rw [r,SchwartzMap.fourier_coe,Real.fourier_eq,←l.integral_comp_comm ((Real.fourierIntegral_convergent_iff v).2 (sw (h a)).integrable),intL]
   --> ⊢ ∫ (x : Config 9), l (𝐞 (-inner ℝ (LL x) v) • (sw ⋯) (LL x)) = ∫ (x : Config 9), f a x * g x
   congr 1; ext x
   --> x : Config 9  ⊢ l (𝐞 (-inner ℝ (LL x) v) • (sw ⋯) (LL x)) = f a x * g x
   rw [swa,LL.symm_apply_apply,Circle.smul_def,smul_eq_mul,mul_comm,←Complex.real_smul,l.map_smul]; /-> ⊢ f a x • l ↑(𝐞 (-inner ℝ (LL x) v)) = f a x * g x -/ rfl
  simp only [e]
  --> ⊢ ∑ x, (∫ (x_1 : Config 9) in BX, f x x_1 * g x_1) ^ 2 ≤ 1432.992 ^ 9
  refine B.trans ((integral_mono m.integrable_sq (integrable_const (1:ℝ)) fun x => by simpa using g1 x).trans ?_)
  --> ⊢ ∫ (x : Config 9) in BX, 1 ≤ 1432.992 ^ 9
  simp [Measure.real,vB]; /-> ⊢ (ENNReal.ofReal 1432.992).toReal ^ 9 ≤ 1432.992 ^ 9 -/ norm_num
 have G := GaussianFourier.integral_rexp_neg_mul_sq_norm (V:=VV) pi_pos
 --> G : ∫ (v : VV), rexp (-π * ‖v‖ ^ 2) = (π / π) ^ (↑(Module.finrank ℝ VV) / 2)
 rw [div_self pi_ne_zero,one_rpow] at G
 --> G : ∫ (v : VV), rexp (-π * ‖v‖ ^ 2) = 1
 refine (Finset.sum_le_sum fun a _ => jen (h a) (hn a)).trans ?_
 --> ⊢ ∑ i, ∫ (v : VV), rexp (-π * ‖v‖ ^ 2) * rho ⋯ v ≤ 2 * 1432.992 ^ 9
 rw [←integral_finsetSum _ fun a _ => gi (h a)]
 --> ⊢ ∫ (a : VV), ∑ i, rexp (-π * ‖a‖ ^ 2) * rho ⋯ a ≤ 2 * 1432.992 ^ 9
 refine (integral_mono (integrable_finsetSum _ fun a _ => gi (h a)) ((integrable_of_integral_eq_one G).mul_const (2*1432.992^9)) fun v => ?_).trans (by rw [integral_mul_const,G,one_mul])
 --> v : VV  ⊢ ∑ i, rexp (-π * ‖v‖ ^ 2) * rho ⋯ v ≤ rexp (-π * ‖v‖ ^ 2) * (2 * 1432.992 ^ 9)
 simp only [←Finset.mul_sum]; gcongr
 --> ⊢ ∑ i, rho ⋯ v ≤ 2 * 1432.992 ^ 9
 have x := b v Complex.reCLM Complex.abs_re_le_norm
 --> x : ∑ a, Complex.reCLM ((𝓕 (sw ⋯)) v) ^ 2 ≤ 1432.992 ^ 9
 have y := b v Complex.imCLM Complex.abs_im_le_norm
 --> y : ∑ a, Complex.imCLM ((𝓕 (sw ⋯)) v) ^ 2 ≤ 1432.992 ^ 9
 simp only [rho,Complex.sq_norm,Complex.normSq_apply,←sq,Finset.sum_add_distrib,Complex.reCLM_apply,Complex.imCLM_apply] at x y ⊢
 --> x : ∑ a, ((𝓕 (sw ⋯)) v).re ^ 2 ≤ 1432.992 ^ 9;  y : ∑ a, ((𝓕 (sw ⋯)) v).im ^ 2 ≤ 1432.992 ^ 9
 --> ⊢ ∑ x, ((𝓕 (sw ⋯)) v).re ^ 2 + ∑ x, ((𝓕 (sw ⋯)) v).im ^ 2 ≤ 2 * 1432.992 ^ 9
 linarith
end
end

-- Module C
section
open QM Real
noncomputable section
def PP : Fin 4→Space := ![!₂[0.412,-1.495,0],!₂[-1.817,-2.013,0],!₂[-0.061,2.372,2.634],!₂[-0.061,2.372,-2.634]]
def vv (x:Space) := -(5/‖x-PP 0‖+1/‖x-PP 1‖+2/‖x-PP 2‖+2/‖x-PP 3‖)
def kk := π/7.734
lemma k0 : 0<kk := by unfold kk; /-> ⊢ 0 < π / 7.734 -/ positivity
lemma k1 : kk≤0.4063 := by unfold kk; rw [div_le_iff₀ (by norm_num)]; /-> ⊢ π ≤ 0.4063 * 7.734 -/ linarith [pi_lt_d4]
def th (x:Space) := kk*max (x 1+1.495) 0
@[fun_prop] lemma tht : Tempered th := by unfold th; fun_prop
lemma thl (x y) : |th x-th y|≤0.4063*|x 1-y 1| := by
 rw [th,th,←mul_sub,abs_mul,abs_of_pos k0]
 --> ⊢ kk * |max (x.ofLp 1 + 1.495) 0 - max (y.ofLp 1 + 1.495) 0| ≤ 0.4063 * |x.ofLp 1 - y.ofLp 1|
 exact mul_le_mul k1 ((abs_max_sub_max_le_abs _ _ _).trans (by simp)) (abs_nonneg _) (by norm_num)
lemma thg (x) (h:DifferentiableAt ℝ th x) : gradSq th x≤0.1651 := by
 have a (v:Space) : pd v th x^2≤(0.4063*|v 1|)^2 := by
  have d : HasDerivAt (fun t:ℝ => th (x+t•v)) (pd v th x) 0 := h.hasFDerivAt.hasLineDerivAt v
  have := d.le_of_lip' (C:=0.4063*|v 1|) (by positivity) (.of_forall fun t => (thl _ _).trans (by simp; /-> t : ℝ  ⊢ 0.4063 * (|t| * |v.ofLp 1|) ≤ 0.4063 * |v.ofLp 1| * |t| -/ linarith))
  --> this : ‖pd v th x‖ ≤ 0.4063 * |v.ofLp 1|
  rw [←sq_abs]; gcongr; /-> ⊢ |pd v th x| ≤ 0.4063 * |v.ofLp 1| -/ exact this
 refine (Finset.sum_le_sum fun k _ => a _).trans ?_
 --> ⊢ ∑ i, (0.4063 * |(unit i).ofLp 1|) ^ 2 ≤ 0.1651
 simp [Fin.sum_univ_three,QM.unit]; /-> ⊢ 0.4063 ^ 2 ≤ 0.1651 -/ norm_num
lemma pot (x) : cos (th x)^2*(4.7625+2/‖x-PP 2‖+2/‖x-PP 3‖)+sin (th x)^2*(2.11+5/‖x-PP 0‖+1/‖x-PP 1‖)≤6.82 := by
 have a (s:ℝ) (p) (h:|s|≤|th x-th p|) : s^2/‖x-p‖≤0.4063*|s| := by
  have : |x 1-p 1|≤‖x-p‖ := PiLp.norm_apply_le (x-p) 1
  have : |s|≤0.4063*‖x-p‖ := by linarith [thl x p]
  apply div_le_of_le_mul₀ (by positivity) (by positivity)
  --> ⊢ s ^ 2 ≤ 0.4063 * |s| * ‖x - p‖
  nlinarith [sq_abs s,abs_nonneg s]
 have s (p) (h:th p=0) := a (sin (th x)) p (by simpa [h] using abs_sin_sub_sin_le (th x) (th p))
 --> s : ∀ (p : Space), th p = 0 → sin (th x) ^ 2 / ‖x - p‖ ≤ 0.4063 * |sin (th x)|
 have c (p) (h:th p=π/2) := a (cos (th x)) p (by simpa [h] using abs_cos_sub_cos_le (th x) (th p))
 --> c : ∀ (p : Space), th p = π / 2 → cos (th x) ^ 2 / ‖x - p‖ ≤ 0.4063 * |cos (th x)|
 have := s (PP 0) (by norm_num [th,PP])
 --> this : sin (th x) ^ 2 / ‖x - PP 0‖ ≤ 0.4063 * |sin (th x)|
 have := s (PP 1) (by norm_num [th,PP])
 --> this : sin (th x) ^ 2 / ‖x - PP 1‖ ≤ 0.4063 * |sin (th x)|
 have := c (PP 2) (by simp [th,PP,kk]; norm_num; /-> ⊢ π / (3867 / 500) * (3867 / 1000) = π / 2 -/ ring)
 --> this : cos (th x) ^ 2 / ‖x - PP 2‖ ≤ 0.4063 * |cos (th x)|
 have := c (PP 3) (by simp [th,PP,kk]; norm_num; ring)
 --> this : cos (th x) ^ 2 / ‖x - PP 3‖ ≤ 0.4063 * |cos (th x)|
 simp only [div_eq_mul_inv] at *
 --> a : ∀ (s : ℝ) (p : Space), |s| ≤ |th x - th p| → s ^ 2 * ‖x - p‖⁻¹ ≤ 0.4063 * |s|
 --> s : ∀ (p : Space), th p = 0 → sin (th x) ^ 2 * ‖x - p‖⁻¹ ≤ 0.4063 * |sin (th x)|
 --> c : ∀ (p : Space), th p = π * 2⁻¹ → cos (th x) ^ 2 * ‖x - p‖⁻¹ ≤ 0.4063 * |cos (th x)|
 --> this✝² : sin (th x) ^ 2 * ‖x - PP 0‖⁻¹ ≤ 0.4063 * |sin (th x)|
 --> this✝¹ : sin (th x) ^ 2 * ‖x - PP 1‖⁻¹ ≤ 0.4063 * |sin (th x)|
 --> this✝ : cos (th x) ^ 2 * ‖x - PP 2‖⁻¹ ≤ 0.4063 * |cos (th x)|
 --> this : cos (th x) ^ 2 * ‖x - PP 3‖⁻¹ ≤ 0.4063 * |cos (th x)|
 --> ⊢ cos (th x) ^ 2 * (4.7625 + 2 * ‖x - PP 2‖⁻¹ + 2 * ‖x - PP 3‖⁻¹) + sin (th x) ^ 2 * (2.11 + 5 * ‖x - PP 0‖⁻¹ + 1 * ‖x - PP 1‖⁻¹) ≤ 6.82
 linarith [sq_abs (sin (th x)),sq_abs (cos (th x)),sin_sq_add_cos_sq (th x),sq_nonneg (|sin (th x)|-0.3463),sq_nonneg (|cos (th x)|-0.938),sq_nonneg (sin (th x)),sq_nonneg (cos (th x))]
def hs (Z:ℝ) (c x:Space) := hydrogenState Z (0,0,0) (x-c)
lemma hst {Z} (h:0<Z) (c) : Trial (hs Z c) := by
 unfold hs; simp only [hydrogenState_zero h]; fun_prop (disch:=positivity)
lemma hsn {Z} (h:0<Z) (c) : ∫ x,hs Z c x^2=1 := by
 unfold hs; rw [integral_sub_right_eq_self (fun x => hydrogenState Z (0,0,0) x^2)]
 have m : (0,0,0)∈hydrogenShells 1 := by simp [hydrogenShells]
 simpa [sq] using hydrogenState_orthonormal h m m
def den (Z:ℝ) (c:Space) (u:Space→ℝ) (x) := gradSq u x/2+ -Z/‖x-c‖*u x^2+Z^2/8*u x^2
lemma gap {Z} (h:0<Z) (c) {u} (hu:Trial u) : 0≤(∫ x,den Z c u x)+3*Z^2/8*(∫ x,hs Z c x*u x)^2 := by
 have := hu.le_form₁ (v:=fun x => -Z/‖x-c‖) (s:=Finset.range 1) (u:=fun _=>hs Z c) (c:=fun _=>3*Z^2/8) (e:= -Z^2/8) (by fun_prop) (fun _ _ => (hst h c).weight) (fun g hg => by
  --> g : Space → ℝ;  hg : Test g
  --> ⊢ (-Z ^ 2 / 8 * ∫ (x : Space), g x ^ 2) - ∑ a ∈ Finset.range 1, 3 * Z ^ 2 / 8 * (∫ (x : Space), hs Z c x * g x) ^ 2 ≤ form₁ (fun x => -Z / ‖x - c‖) g g
  have := hydrogen_shells h c 1 hg
  --> this : (bohrLevel Z 1 * ∫ (x : Space), g x ^ 2) - ∑ q ∈ hydrogenShells 1, (bohrLevel Z 1 - bohrLevel Z (q.2.2 + q.1)) * (∫ (x : Space), hydrogenState Z q (x - c) * g x) ^ 2 ≤ form₁ (fun x => -Z / ‖x - c‖) g g
  rw [sum_hydrogenShells] at this
  --> this : … - ∑ l ∈ Finset.range 1, ∑ k ∈ Finset.range (2 * l + 1), ∑ j ∈ Finset.range (1 - l), (bohrLevel Z 1 - bohrLevel Z ((l, ↑k - ↑l, j).2.2 + (l, ↑k - ↑l, j).1)) * (∫ (x : Space), hydrogenState Z (l, ↑k - ↑l, j) (x - c) * g x) ^ 2 ≤ form₁ (fun x => -Z / ‖x - c‖) g g
  norm_num [bohrLevel,hs] at this ⊢; /-> this : -(Z / 2) ^ 2 / 2 * ∫ (x : Space), g x ^ 2 ≤ form₁ (fun x => -Z / ‖x - c‖) g g + (-(Z / 2) ^ 2 / 2 - -Z ^ 2 / 2) * (∫ (x : Space), hydrogenState Z (0, 0, 0) (x - c) * g x) ^ 2  ⊢ -Z ^ 2 / 8 * ∫ (x : Space), g x ^ 2 ≤ form₁ (fun x => -Z / ‖x - c‖) g g + 3 * Z ^ 2 / 8 * (∫ (x : Space), hydrogenState Z (0, 0, 0) (x - c) * g x) ^ 2 -/ linarith)
 --> this : (-Z ^ 2 / 8 * ∫ (x : Space), u x ^ 2) - ∑ a ∈ Finset.range 1, 3 * Z ^ 2 / 8 * (∫ (x : Space), hs Z c x * u x) ^ 2 ≤ form₁ (fun x => -Z / ‖x - c‖) u u
 rw [form₁_self (by fun_prop) hu,Finset.sum_range_one] at this
 --> this : … - … ≤ (∫ (x : Space), gradSq u x) / 2 + ∫ (x : Space), -Z / ‖x - c‖ * u x ^ 2
 simp (disch:=fun_prop) only [den,integral_add,integral_div,integral_const_mul]; /-> ⊢ 0 ≤ (((∫ (a : Space), gradSq u a) / 2 + ∫ (a : Space), -Z / ‖a - c‖ * u a ^ 2) + Z ^ 2 / 8 * ∫ (a : Space), u a ^ 2) + … -/ linarith
def ZZ : Fin 4→ℝ := ![6.5,5.6,4.22,4.22]
lemma zp (a) : 0<ZZ a := by fin_cases a <;> norm_num [ZZ]
def WW : Fin 4→ℝ := ![12.1875,2.1,3.165,3.165]
def ch (a:Fin 4) (x) := if a.val<2 then cos (th x) else sin (th x)
@[fun_prop] lemma cht (a) : Tempered (ch a) := by unfold ch; split_ifs <;> fun_prop
def ff (a x) := hs (ZZ a) (PP a) x*ch a x
lemma oneb (u) (h:Test u) : (-6.9/0.949)*∫ x,u x^2 ≤ form₁ (fun x => (1/0.949)*vv x) u u+∑ a,WW a/0.949*(∫ x,ff a x*u x)^2 := by
 have ht := h.trial
 --> ht : Trial u
 let D := fun a => den (ZZ a) (PP a) fun x => ch a x*u x
 have t (a) : Trial fun x => ch a x*u x := by fun_prop
 have i (a) : Integrable (D a) := by
  have := t a
  --> this : Trial fun x => ch a x * u x
  unfold D; generalize (fun x => ch a x*u x)=w at this
  --> w : Space → ℝ;  this : Trial w  ⊢ Integrable (den (ZZ a) (PP a) w) volume
  unfold den; /-> ⊢ Integrable (fun x => gradSq w x / 2 + -ZZ a / ‖x - PP a‖ * w x ^ 2 + ZZ a ^ 2 / 8 * w x ^ 2) volume -/ fun_prop
 have w : Weight vv := by unfold vv; /-> ⊢ Weight fun x => -(5 / ‖x - PP 0‖ + 1 / ‖x - PP 1‖ + 2 / ‖x - PP 2‖ + 2 / ‖x - PP 3‖) -/ fun_prop
 have m : ∫ x,(10/13*D 0 x+5/28*D 1 x+100/211*D 2 x+100/211*D 3 x) ≤ ∫ x,(0.4745*gradSq u x+vv x*u x^2+6.9*u x^2) := by
  refine integral_mono_ae (by fun_prop) (by fun_prop) ?_
  --> ⊢ (fun x => …) ≤ᵐ[volume] fun x => …
  filter_upwards [tht.ae_differentiableAt] with x d
  --> x : Space;  d : DifferentiableAt ℝ th x
  --> ⊢ 10 / 13 * D 0 x + 5 / 28 * D 1 x + 100 / 211 * D 2 x + 100 / 211 * D 3 x ≤ 0.4745 * gradSq u x + vv x * u x ^ 2 + 6.9 * u x ^ 2
  have o := sin_sq_add_cos_sq (th x)
  --> o : sin (th x) ^ 2 + cos (th x) ^ 2 = 1
  have e : gradSq (fun x => cos (th x)*u x) x+gradSq (fun x => sin (th x)*u x) x=(sin (th x)^2+cos (th x)^2)*(gradSq u x+gradSq th x*u x^2) := by
   simp only [gradSq,pd_mul d.cos (h.differentiable x),pd_mul d.sin (h.differentiable x),pd_comp (hasDerivAt_cos _) d,pd_comp (hasDerivAt_sin _) d,Fin.sum_univ_three]; ring
  rw [o] at e
  --> e : gradSq (fun x => cos (th x) * u x) x + gradSq (fun x => sin (th x) * u x) x = 1 * (gradSq u x + gradSq th x * u x ^ 2)
  have p (f) : 0≤gradSq f x := by unfold gradSq; /-> ⊢ 0 ≤ ∑ k, pd (unit k) f x ^ 2 -/ positivity
  have a := mul_le_mul_of_nonneg_right (pot x) (sq_nonneg (u x))
  --> a : (cos (th x) ^ 2 * (4.7625 + 2 / ‖x - PP 2‖ + 2 / ‖x - PP 3‖) + sin (th x) ^ 2 * (2.11 + 5 / ‖x - PP 0‖ + 1 / ‖x - PP 1‖)) * u x ^ 2 ≤ 6.82 * u x ^ 2
  have b := mul_le_mul_of_nonneg_right (thg x d) (sq_nonneg (u x))
  --> b : gradSq th x * u x ^ 2 ≤ 0.1651 * u x ^ 2
  have c := congrArg (·*vv x*u x^2) o
  --> c : (sin (th x) ^ 2 + cos (th x) ^ 2) * vv x * u x ^ 2 = 1 * vv x * u x ^ 2
  simp [D,den,ch,ZZ]
  simp only [vv,div_eq_mul_inv] at a c ⊢
  --> a : (cos (th x) ^ 2 * (4.7625 + 2 * ‖x - PP 2‖⁻¹ + 2 * ‖x - PP 3‖⁻¹) + sin (th x) ^ 2 * (2.11 + 5 * ‖x - PP 0‖⁻¹ + 1 * ‖x - PP 1‖⁻¹)) * u x ^ 2 ≤ 6.82 * u x ^ 2
  --> c : (sin (th x) ^ 2 + cos (th x) ^ 2) * -(5 * ‖x - PP 0‖⁻¹ + 1 * ‖x - PP 1‖⁻¹ + 2 * ‖x - PP 2‖⁻¹ + 2 * ‖x - PP 3‖⁻¹) * u x ^ 2 = 1 * -(5 * ‖x - PP 0‖⁻¹ + 1 * ‖x - PP 1‖⁻¹ + 2 * ‖x - PP 2‖⁻¹ + 2 * ‖x - PP 3‖⁻¹) * u x ^ 2
  --> ⊢ (long)
  linarith [p fun x => cos (th x)*u x,p fun x => sin (th x)*u x,sq_nonneg (u x)]
 simp (disch:=fun_prop) only [integral_add,integral_const_mul] at m
 --> m : (((10 / 13 * ∫ (a : Space), D 0 a) + 5 / 28 * ∫ (a : Space), D 1 a) + 100 / 211 * ∫ (a : Space), D 2 a) + 100 / 211 * ∫ (a : Space), D 3 a ≤ ((0.4745 * ∫ (a : Space), gradSq u a) + ∫ (a : Space), vv a * u a ^ 2) + 6.9 * ∫ (a : Space), u a ^ 2
 have g (a) : 0≤(∫ x,D a x)+_ := gap (zp a) (PP a) (t a)
 --> g : ∀ (a : Fin 4), 0 ≤ (∫ (x : Space), D a x) + 3 * ZZ a ^ 2 / 8 * (∫ (x : Space), hs (ZZ a) (PP a) x * (ch a x * u x)) ^ 2
 have a:=g 0; have b:=g 1; have c:=g 2; have d:=g 3
 --> a : 0 ≤ (∫ (x : Space), D 0 x) + 3 * ZZ 0 ^ 2 / 8 * (∫ (x : Space), hs (ZZ 0) (PP 0) x * (ch 0 x * u x)) ^ 2
 --> b : 0 ≤ (∫ (x : Space), D 1 x) + 3 * ZZ 1 ^ 2 / 8 * (∫ (x : Space), hs (ZZ 1) (PP 1) x * (ch 1 x * u x)) ^ 2
 --> c : 0 ≤ (∫ (x : Space), D 2 x) + 3 * ZZ 2 ^ 2 / 8 * (∫ (x : Space), hs (ZZ 2) (PP 2) x * (ch 2 x * u x)) ^ 2
 --> d : 0 ≤ (∫ (x : Space), D 3 x) + 3 * ZZ 3 ^ 2 / 8 * (∫ (x : Space), hs (ZZ 3) (PP 3) x * (ch 3 x * u x)) ^ 2
 rw [form₁_self (by fun_prop) ht]
 --> ⊢ … ≤ ((∫ (x : Space), gradSq u x) / 2 + ∫ (x : Space), 1 / 0.949 * vv x * u x ^ 2) + …
 simp only [Fin.sum_univ_four,ff,mul_assoc,integral_const_mul,WW,ZZ,Matrix.cons_val] at a b c d ⊢
 --> a : 0 ≤ (∫ (x : Space), D 0 x) + 3 * 6.5 ^ 2 / 8 * (∫ (x : Space), hs 6.5 (PP 0) x * (ch 0 x * u x)) ^ 2
 --> b : 0 ≤ (∫ (x : Space), D 1 x) + 3 * 5.6 ^ 2 / 8 * (∫ (x : Space), hs 5.6 (PP 1) x * (ch 1 x * u x)) ^ 2
 --> c : 0 ≤ (∫ (x : Space), D 2 x) + 3 * 4.22 ^ 2 / 8 * (∫ (x : Space), hs 4.22 (PP 2) x * (ch 2 x * u x)) ^ 2
 --> d : 0 ≤ (∫ (x : Space), D 3 x) + 3 * 4.22 ^ 2 / 8 * (∫ (x : Space), hs 4.22 (PP 3) x * (ch 3 x * u x)) ^ 2
 --> ⊢ … ≤ ((∫ (x : Space), gradSq u x) / 2 + 1 / 0.949 * ∫ (a : Space), vv a * u a ^ 2) + (12.1875 / 0.949 * (∫ (x : Space), hs 6.5 (PP 0) x * (ch 0 x * u x)) ^ 2 + 2.1 / 0.949 * (∫ (x : Space), hs 5.6 (PP 1) x * (ch 1 x * u x)) ^ 2 + 3.165 / 0.949 * (∫ (x : Space), hs 4.22 (PP 2) x * (ch 2 x * u x)) ^ 2 + 3.165 / 0.949 * (∫ (x : Space), hs 4.22 (PP 3) x * (ch 3 x * u x)) ^ 2)
 linarith
lemma nrm (x y:Space) : ‖x-y‖=√((x 0-y 0)^2+(x 1-y 1)^2+(x 2-y 2)^2) := by simp [EuclideanSpace.norm_eq,Fin.sum_univ_three]
lemma vve (x) : (nuclei.map fun n => n.1/‖x-n.2‖).sum= -vv x := by simp [nuclei,vv,PP]; /-> ⊢ 5 / ‖x - !₂[0.412, -1.495, 0]‖ + (‖x - !₂[-1.817, -2.013, 0]‖⁻¹ + (2 / ‖x - !₂[-61e-3, 2.372, 2.634]‖ + 2 / ‖x - !₂[-61e-3, 2.372, -2.634]‖)) = 5 / ‖x - !₂[0.412, -1.495, 0]‖ + ‖x - !₂[-1.817, -2.013, 0]‖⁻¹ + 2 / ‖x - !₂[-61e-3, 2.372, 2.634]‖ + 2 / ‖x - !₂[-61e-3, 2.372, -2.634]‖ -/ ring
lemma low {up} (hu:up≤9) {f:Config 9→ℝ} (h:Test f) (p:Pauli up f) (n:∫ x,f x^2=1) : nuclearRepulsion nuclei-103.335+0.0255*∑ i,∫ x,gradSqOf i f x ≤ (molecule 9 up nuclei).energy f := by
 have t (a) : Trial (ff a) := (hst (zp a) _).mul_tempered (cht a)
 have b (a) : ∫ x,ff a x^2≤1 := by
  rw [←hsn (zp a) (PP a)]
  --> ⊢ ∫ (x : Space), ff a x ^ 2 ≤ ∫ (x : Space), hs (ZZ a) (PP a) x ^ 2
  refine integral_mono (t a).memLp.integrable_sq (hst (zp a) _).memLp.integrable_sq fun x => ?_
  --> x : Space  ⊢ ff a x ^ 2 ≤ hs (ZZ a) (PP a) x ^ 2
  simp only [ff,mul_pow,ch]; apply mul_le_of_le_one_right (sq_nonneg _)
  --> ⊢ (if ↑a < 2 then cos (th x) else sin (th x)) ^ 2 ≤ 1
  split_ifs; /-> h✝ : ↑a < 2  ⊢ cos (th x) ^ 2 ≤ 1 -/ exacts [cos_sq_le_one _,sin_sq_le_one _]
 have F (s) := filling_squares s hu p h (by unfold vv; fun_prop) (fun a _ => (t a).rapid) (by intro a _; fin_cases a <;> norm_num [WW]) oneb
 --> F : ∀ (s : ℕ), (↑(spinCount 9 up s) * (-6.9 / 0.949) - ∑ a, WW a / 0.949 * ∫ (y : Space), ff a y ^ 2) * ∫ (x : Config 9), f x ^ 2 ≤ ∑ i with spin up i = s, ((∫ (x : Config 9), gradSqOf i f x) / 2 + ∫ (x : Config 9), 1 / 0.949 * vv (x i) * f x ^ 2)
 have A := add_spins (F 0) (F 1)
 --> A : ((↑(spinCount 9 up 0) * (-6.9 / 0.949) - ∑ a, WW a / 0.949 * ∫ (y : Space), ff a y ^ 2) * ∫ (x : Config 9), f x ^ 2) + (↑(spinCount 9 up 1) * (-6.9 / 0.949) - ∑ a, WW a / 0.949 * ∫ (y : Space), ff a y ^ 2) * ∫ (x : Config 9), f x ^ 2 ≤ ∑ i, ((∫ (x : Config 9), gradSqOf i f x) / 2 + ∫ (x : Config 9), 1 / 0.949 * vv (x i) * f x ^ 2)
 have m : ∫ x,((∑ i,vv (x i)*f x^2)+nuclearRepulsion nuclei*f x^2) ≤ ∫ x,(coulomb nuclei x+nuclearRepulsion nuclei)*f x^2 := by
  refine integral_mono (by unfold vv; fun_prop) (by fun_prop) fun x => ?_
  --> x : Config 9
  --> ⊢ ∑ i, vv (x i) * f x ^ 2 + nuclearRepulsion nuclei * f x ^ 2 ≤ (coulomb nuclei x + nuclearRepulsion nuclei) * f x ^ 2
  simp only [←Finset.sum_mul,←add_mul,coulomb,vve]; gcongr
  --> i : Fin 9;  a✝ : i ∈ Finset.univ  ⊢ vv (x i) ≤ ∑ j < i, 1 / ‖x i - x j‖ - -vv (x i)
  simp; /-> ⊢ 0 ≤ ∑ x_1 < i, ‖x i - x x_1‖⁻¹ -/ positivity
 have I (i) : Integrable fun x => vv (x i)*f x^2 := by unfold vv; /-> ⊢ Integrable (fun x => -(5 / ‖x i - PP 0‖ + 1 / ‖x i - PP 1‖ + 2 / ‖x i - PP 2‖ + 2 / ‖x i - PP 3‖) * f x ^ 2) volume -/ fun_prop
 rw [integral_add (integrable_finsetSum _ fun i _ => I i) (by fun_prop),integral_finsetSum _ fun i _ => I i,integral_const_mul,n] at m
 --> m : (∑ i, ∫ (a : Config 9), vv (a i) * f a ^ 2) + nuclearRepulsion nuclei * 1 ≤ …
 rw [energy_eq (regular_molecule _ _ _).weight h.trial]
 --> ⊢ … ≤ ∑ i, (∫ (x : Config 9), gradSqOf i f x) / (2 * (molecule 9 up nuclei).mass i) + ∫ (x : Fin 9 → Space), (molecule 9 up nuclei).potential x * f x ^ 2
 simp only [molecule,n,spinCount,if_true,one_ne_zero,if_false,Nat.cast_sub hu,Nat.cast_ofNat,Fin.sum_univ_four,WW,Matrix.cons_val,mul_assoc,integral_const_mul,Finset.sum_add_distrib,←Finset.sum_div,←Finset.mul_sum] at A ⊢
 --> ⊢ … ≤ (∑ i, ∫ (x : Config 9), gradSqOf i f x) / (2 * 1) + ∫ (x : Fin 9 → Space), (coulomb nuclei x + nuclearRepulsion nuclei) * f x ^ 2
 linarith [b 0,b 1,b 2,b 3]
end
end

-- Module D
section
open QM Real
noncomputable section
lemma radi (g:ℝ→ℝ) (c:Space) : ∫ x,g ‖x-c‖=∫ r in Set.Ioi 0,4*π*r^2*g r := by
 rw [integral_sub_right_eq_self (fun x:Space => g ‖x‖),integral_fun_norm_addHaar]
 simp only [mul_assoc,integral_const_mul]
 simp [Measure.real,EuclideanSpace.volume_ball_fin_three]
 rw [ENNReal.toReal_ofReal (by positivity)]; ring
lemma cut {R:ℝ} (h:0<R) {g:ℝ→ℝ} (C:ℝ) (a b:ℕ) (z:∀ r,R≤r→ g r=0) (e:∀ r,0<r→ r≤R→ g r=C*(r^a*(-r+R)^b)) : ∫ r in Set.Ioi 0,g r=C*∑ k∈Finset.range (b+1),R^(a+k+1)/(a+k+1)*((-1)^k*R^(b-k)*b.choose k) := by
 rw [setIntegral_eq_of_subset_of_forall_diff_eq_zero (s:=Set.Ioc 0 R) measurableSet_Ioi Set.Ioc_subset_Ioi_self (fun r hr => z r (by grind)),setIntegral_congr_fun measurableSet_Ioc (fun r hr => e r hr.1 hr.2),integral_const_mul]
 --> ⊢ C * ∫ (a_1 : ℝ) in Set.Ioc 0 R, a_1 ^ a * (-a_1 + R) ^ b ∂volume = …
 simp only [add_pow,Finset.mul_sum _ _ (_^a)]
 --> ⊢ C * ∫ (a_1 : ℝ) in Set.Ioc 0 R, ∑ i ∈ Finset.range (b + 1), a_1 ^ a * ((-a_1) ^ i * R ^ (b - i) * ↑(b.choose i)) ∂volume = …
 rw [integral_finsetSum _ fun _ _ => Continuous.integrableOn_Ioc (by fun_prop)]
 --> ⊢ C * ∑ i ∈ Finset.range (b + 1), ∫ (a_1 : ℝ) in Set.Ioc 0 R, … ∂volume = …
 congr 2; ext k
 --> k : ℕ  ⊢ ∫ (a_1 : ℝ) in Set.Ioc 0 R, a_1 ^ a * ((-a_1) ^ k * R ^ (b - k) * ↑(b.choose k)) ∂volume = …
 trans ∫ r in (0:ℝ)..R,r^(a+k)*((-1)^k*R^(b-k)*b.choose k)
 --> ⊢ … = ∫ (r : ℝ) in 0..R, r ^ (a + k) * …
 · rw [intervalIntegral.integral_of_le h.le]; congr 1; ext r; /-> r : ℝ  ⊢ r ^ a * ((-r) ^ k * R ^ (b - k) * ↑(b.choose k)) = r ^ (a + k) * ((-1) ^ k * R ^ (b - k) * ↑(b.choose k)) -/ ring
 --> ⊢ ∫ (r : ℝ) in 0..R, r ^ (a + k) * … = R ^ (a + k + 1) / (↑a + ↑k + 1) * ((-1) ^ k * R ^ (b - k) * ↑(b.choose k))
 · rw [intervalIntegral.integral_mul_const,integral_pow]; /-> ⊢ (R ^ (a + k + 1) - 0 ^ (a + k + 1)) / (↑(a + k) + 1) * … = … -/ simp
def am (R:ℝ) := √(63/(π*R^9))
def pr (R r:ℝ) := am R*max (R-r) 0^3
def ob (R:ℝ) (c x:Space) := pr R ‖x-c‖
lemma prz {R r} (h:R≤r) : pr R r=0 := by simp [pr,h]
def UU (R c) (x:Space) := ∫ y,ob R c y^2/‖y-x‖
section
variable {R:ℝ} (h:0<R) (c:Space)
include h
lemma am2 : am R^2=63/(π*R^9) := sq_sqrt (by positivity)
lemma pr2 {r} (l:r≤R) : pr R r^2=63/(π*R^9)*(-r+R)^6 := by rw [pr,mul_pow,am2 h,max_eq_left (by linarith)]; /-> ⊢ 63 / (π * R ^ 9) * ((R - r) ^ 3) ^ 2 = 63 / (π * R ^ 9) * (-r + R) ^ 6 -/ ring
lemma obt : Trial (ob R c) := by
 have a : Tempered (ob R c) := by unfold ob pr; /-> ⊢ Tempered fun x => am R * max (R - ‖x - c‖) 0 ^ 3 -/ fun_prop
 have b : Tempered fun x:Space => exp (min ‖x-c‖ R) := Tempered.exp (by fun_prop) R fun _ => min_le_right _ _
 have d : Trial fun x:Space => exp (-1*‖x-c‖) := by fun_prop (disch:=positivity)
 convert (d.mul_tempered b).mul_tempered a using 1
 --> ⊢ ob R c = fun x => rexp (-1 * ‖x - c‖) * rexp (min ‖x - c‖ R) * ob R c x
 ext x; rcases le_total ‖x-c‖ R with l|l
 --> x : Space;  l : ‖x - c‖ ≤ R  ⊢ ob R c x = rexp (-1 * ‖x - c‖) * rexp (min ‖x - c‖ R) * ob R c x
 · simp [l,←exp_add]
 --> x : Space;  l : R ≤ ‖x - c‖  ⊢ ob R c x = rexp (-1 * ‖x - c‖) * rexp (min ‖x - c‖ R) * ob R c x
 · simp [ob,prz l]
lemma rad1 : ∫ r in Set.Ioi 0,4*π*r^2*pr R r^2=1 := by
 rw [cut h (252/R^9) 2 6 (fun r l => by simp [prz l]) (fun r _ l => by rw [pr2 h l]; field_simp; /-> r : ℝ;  x✝ : 0 < r;  l : r ≤ R  ⊢ 4 * 63 * (-r + R) ^ 6 = (-r + R) ^ 6 * 252 -/ ring)]
 --> ⊢ 252 / R ^ 9 * ∑ k ∈ Finset.range (6 + 1), R ^ (2 + k + 1) / (↑2 + ↑k + 1) * ((-1) ^ k * R ^ (6 - k) * ↑(Nat.choose 6 k)) = 1
 norm_num [Finset.sum_range_succ,Nat.choose]; field_simp; /-> ⊢ 252 * ((((6 * ((4 + -(3 * 6)) * 5 + 3 * 4 * 15) + -(3 * 4 * 5 * 20)) * 7 + 3 * 4 * 6 * 5 * 15) * 8 + -(3 * 4 * 6 ^ 2 * 5 * 7)) * 9 + 3 * 4 * 6 * 5 * 7 * 8) = 3 * 4 * 6 * 5 * 7 * 8 * 9 -/ ring
lemma rad2 : ∫ r in Set.Ioi 0,4*π*r^2*pr R r^2/r=4.5/R := …  -- left out, as it's much like another proof
lemma obn : ∫ x,ob R c x^2=1 := (radi (pr R ·^2) c).trans (rad1 h)
lemma newt (x) : UU R c x=∫ r in Set.Ioi 0,4*π*r^2*pr R r^2/max r ‖x-c‖ :=
 newton_shells (ρ:=(pr R ·^2)) (by unfold pr; fun_prop) c x (by
  --> ⊢ Integrable (fun y => pr R ‖y - c‖ ^ 2 / ‖y - x‖) volume
  have := obt h c
  --> this : Trial (ob R c)
  change Integrable fun y => ob R c y^2/‖y-x‖
  fun_prop)
lemma Uo (x) (l:R≤‖x-c‖) : UU R c x=1/‖x-c‖ := by
 rw [newt h,←rad1 h,←integral_div]; congr 1; ext r
 --> r : ℝ  ⊢ 4 * π * r ^ 2 * pr R r ^ 2 / max r ‖x - c‖ = 4 * π * r ^ 2 * pr R r ^ 2 / ‖x - c‖
 rcases le_total r R with a|a
 --> a : r ≤ R
 · rw [max_eq_right (a.trans l)]
 --> a : R ≤ r
 · simp [prz a]
lemma Uc : UU R c c=4.5/R := by
 rw [newt h,←rad2 h]; /-> ⊢ ∫ (r : ℝ) in Set.Ioi 0, 4 * π * r ^ 2 * pr R r ^ 2 / max r ‖c - c‖ = ∫ (r : ℝ) in Set.Ioi 0, 4 * π * r ^ 2 * pr R r ^ 2 / r -/ exact setIntegral_congr_fun measurableSet_Ioi fun r (l:0<r) => by simp [l.le]
lemma Ul (x) : UU R c x≤4.5/R := by
 rw [newt h,←rad2 h]
 --> ⊢ ∫ (r : ℝ) in Set.Ioi 0, 4 * π * r ^ 2 * pr R r ^ 2 / max r ‖x - c‖ ≤ ∫ (r : ℝ) in Set.Ioi 0, 4 * π * r ^ 2 * pr R r ^ 2 / r
 refine integral_mono_of_nonneg (.of_forall fun r => by dsimp; positivity) (.of_integral_ne_zero (by rw [rad2 h]; positivity)) ?_
 --> ⊢ (fun r => …) ≤ᵐ[volume.restrict (Set.Ioi 0)] fun r => 4 * π * r ^ 2 * pr R r ^ 2 / r
 filter_upwards [ae_restrict_mem measurableSet_Ioi] with r (l:0<r)
 --> r : ℝ;  l : 0 < r  ⊢ 4 * π * r ^ 2 * pr R r ^ 2 / max r ‖x - c‖ ≤ 4 * π * r ^ 2 * pr R r ^ 2 / r
 gcongr; /-> ⊢ r ≤ max r ‖x - c‖ -/ simp
lemma obk : ∫ x,gradSq (ob R c) x=21.6/R^2 := by
 trans ∫ x:Space,(fun r => 9*am R^2*max (R-r) 0^4) ‖x-c‖
 --> ⊢ ∫ (x : Space), gradSq (ob R c) x = ∫ (x : Space), (fun r => 9 * am R ^ 2 * max (R - r) 0 ^ 4) ‖x - c‖
 · apply integral_congr_ae
   --> ⊢ gradSq (ob R c) =ᵐ[volume] fun a => (fun r => 9 * am R ^ 2 * max (R - r) 0 ^ 4) ‖a - c‖
   filter_upwards [volume.ae_ne c] with x hx
   --> x : Space;  hx : x ≠ c  ⊢ gradSq (ob R c) x = 9 * am R ^ 2 * max (R - ‖x - c‖) 0 ^ 4
   have n := sub_ne_zero.2 hx
   --> n : x - c ≠ 0
   have d (t:ℝ) : HasDerivAt (fun t:ℝ => max t 0^3) (3*max t 0^2) t := by
    refine hasDerivAt_of_hasDerivAt_of_ne' (g:=fun t:ℝ => 3*max t 0^2) (x:=0) (fun y hy => ?_) (by fun_prop) (by fun_prop) t
    --> y : ℝ;  hy : y ≠ 0  ⊢ HasDerivAt (fun t => max t 0 ^ 3) (3 * max y 0 ^ 2) y
    rcases hy.lt_or_gt with l|l
    --> l : y < 0
    · exact ((hasDerivAt_const y (0:ℝ)).congr_deriv (by simp [l.le])).congr_of_eventuallyEq ((eventually_le_nhds l).mono fun z l => by simp [l])
    --> l : 0 < y
    · exact ((hasDerivAt_pow 3 y).congr_deriv (by simp [l.le])).congr_of_eventuallyEq ((eventually_ge_nhds l).mono fun z l => by simp [l])
   have e (v) : pd v (ob R c) x=_ := pd_comp (p:=pr R) (f:=fun x => ‖x-c‖) (((d _).comp _ ((hasDerivAt_id' ‖x-c‖).const_sub R)).const_mul (am R)) ((differentiableAt_id.sub_const c).norm ℝ n)
   --> e : ∀ (v : Space), pd v (ob R c) x = am R * (3 * max (R - ‖x - c‖) 0 ^ 2 * -1) * pd v (fun x => ‖x - c‖) x
   have q : ∑ k,(x k-c k)^2=‖x-c‖^2 := by simp [EuclideanSpace.real_norm_sq_eq]
   simp only [gradSq,e,pd_norm _ hx,mul_pow,div_pow,←Finset.mul_sum,←Finset.sum_div,q]
   --> ⊢ am R ^ 2 * (3 ^ 2 * (max (R - ‖x - c‖) 0 ^ 2) ^ 2 * (-1) ^ 2) * (‖x - c‖ ^ 2 / ‖x - c‖ ^ 2) = …
   rw [div_self (by simpa using n)]; /-> ⊢ am R ^ 2 * (3 ^ 2 * (max (R - ‖x - c‖) 0 ^ 2) ^ 2 * (-1) ^ 2) * 1 = 9 * am R ^ 2 * max (R - ‖x - c‖) 0 ^ 4 -/ ring
 --> ⊢ ∫ (x : Space), (fun r => 9 * am R ^ 2 * max (R - r) 0 ^ 4) ‖x - c‖ = 21.6 / R ^ 2
 rw [radi (fun r => 9*am R^2*max (R-r) 0^4),cut h (2268/R^9) 2 4 (fun r l => by simp [l]) (fun r _ l => by rw [am2 h,max_eq_left (by linarith)]; field_simp; /-> r : ℝ;  x✝ : 0 < r;  l : r ≤ R  ⊢ 4 * 9 * 63 * (R - r) ^ 4 = 2268 * (-r + R) ^ 4 -/ ring)]
 --> ⊢ 2268 / R ^ 9 * ∑ k ∈ Finset.range (4 + 1), R ^ (2 + k + 1) / (↑2 + ↑k + 1) * ((-1) ^ k * R ^ (4 - k) * ↑(Nat.choose 4 k)) = 21.6 / R ^ 2
 norm_num [Finset.sum_range_succ,Nat.choose]; field_simp; /-> ⊢ 2268 * ((6 * ((1 + -3) * 5 + 3 * 6) + -(3 * 4 * 5)) * 7 + 3 * 5 * 6) = 3 * 6 * 7 * 108 -/ ring
end
def JJ (a b:Space→ℝ) := ∫ y,∫ z,a y*b z/‖y-z‖
lemma Je (R c S d) : JJ (ob R c*ob R c) (ob S d*ob S d)=∫ y,ob R c y^2*UU S d y := by
 unfold JJ UU; congr 1; ext y; rw [←integral_const_mul]; congr 1; ext z
 --> y z : Space
 --> ⊢ (ob R c * ob R c) y * (ob S d * ob S d) z / ‖y - z‖ = ob R c y ^ 2 * (ob S d z ^ 2 / ‖z - y‖)
 rw [norm_sub_rev]; simp only [Pi.mul_apply]; /-> ⊢ ob R c y * ob R c y * (ob S d z * ob S d z) / ‖z - y‖ = ob R c y ^ 2 * (ob S d z ^ 2 / ‖z - y‖) -/ ring
lemma Js {R} (h:0<R) (c) : JJ (ob R c*ob R c) (ob R c*ob R c)≤4.5/R := by
 rw [Je]
 --> ⊢ ∫ (y : Space), ob R c y ^ 2 * UU R c y ≤ 4.5 / R
 refine (integral_mono_of_nonneg (.of_forall fun x => by dsimp [UU]; positivity) ((obt h c).memLp.integrable_sq.mul_const (4.5/R)) (.of_forall fun x => mul_le_mul_of_nonneg_left (Ul h c x) (sq_nonneg _))).trans ?_
 --> ⊢ ∫ (a : Space), ob R c a ^ 2 * (4.5 / R) ≤ 4.5 / R
 rw [integral_mul_const,obn h,one_mul]
lemma Jd {R S c d} (h:0<R) (k:0<S) (l:R+S≤‖d-c‖) : ob R c*ob S d=0 ∧ JJ (ob R c*ob R c) (ob S d*ob S d)=1/‖d-c‖ := by
 have o (y) : R≤‖y-c‖ ∨ S≤‖y-d‖ := by
  by_contra! a; /-> a : ‖y - c‖ < R ∧ ‖y - d‖ < S  ⊢ False -/ linarith [norm_sub_le_norm_sub_add_norm_sub d y c,norm_sub_rev d y,a.1,a.2]
 constructor
 --> ⊢ ob R c * ob S d = 0
 · ext y; /-> y : Space  ⊢ (ob R c * ob S d) y = 0 y -/ rcases o y with a|a <;> simp [ob,prz a]
 --> ⊢ JJ (ob R c * ob R c) (ob S d * ob S d) = 1 / ‖d - c‖
 rw [Je,←Uo h c d (by linarith),UU]; congr 1; ext y
 --> y : Space  ⊢ ob R c y ^ 2 * UU S d y = ob R c y ^ 2 / ‖y - d‖
 rcases o y with a|a
 --> a : R ≤ ‖y - c‖
 · simp [ob,prz a]
 --> a : S ≤ ‖y - d‖
 · rw [Uo k d y a]; /-> ⊢ ob R c y ^ 2 * (1 / ‖y - d‖) = ob R c y ^ 2 / ‖y - d‖ -/ ring
end
end

-- Module Main
section
open QM Real
noncomputable section
def cc (i:ℕ) : Space := if i=0 then (!₂[0.412, -1.495, 0]:Space) else if i=1 then (!₂[-0.061, 2.372, 2.634]:Space) else if i=2 then (!₂[-0.061, 2.372, -2.634]:Space) else if i=3 then (!₂[-1.45, -3.5, 2.95]:Space) else (!₂[-1.45, -3.5, -2.95]:Space)
def rr (i:ℕ) : ℝ := if i=0 then 1.06 else if i<3 then 2.63 else 2.94
lemma rp (i) : 0<rr i := by unfold rr; /-> ⊢ 0 < if i = 0 then 1.06 else if i < 3 then 2.63 else 2.94 -/ split_ifs <;> norm_num
def oo (i) := ob (rr i) (cc i)
lemma ib (x y:Space) (a b:ℝ) (h:let s:=(x 0-y 0)^2+(x 1-y 1)^2+(x 2-y 2)^2; a^2≤ s⁻¹ ∧ 0≤b ∧ s⁻¹≤b^2) : a≤‖x-y‖⁻¹ ∧ ‖x-y‖⁻¹≤b ∧ a≤‖y-x‖⁻¹ ∧ ‖y-x‖⁻¹≤b := by
 rw [norm_sub_rev y,nrm,←sqrt_inv]
 --> ⊢ a ≤ √((x.ofLp 0 - y.ofLp 0) ^ 2 + (x.ofLp 1 - y.ofLp 1) ^ 2 + (x.ofLp 2 - y.ofLp 2) ^ 2)⁻¹ ∧ √((x.ofLp 0 - y.ofLp 0) ^ 2 + (x.ofLp 1 - y.ofLp 1) ^ 2 + (x.ofLp 2 - y.ofLp 2) ^ 2)⁻¹ ≤ b ∧ a ≤ √((x.ofLp 0 - y.ofLp 0) ^ 2 + (x.ofLp 1 - y.ofLp 1) ^ 2 + (x.ofLp 2 - y.ofLp 2) ^ 2)⁻¹ ∧ √((x.ofLp 0 - y.ofLp 0) ^ 2 + (x.ofLp 1 - y.ofLp 1) ^ 2 + (x.ofLp 2 - y.ofLp 2) ^ 2)⁻¹ ≤ b
 have p := le_sqrt_of_sq_le h.1
 --> p : a ≤ √((x.ofLp 0 - y.ofLp 0) ^ 2 + (x.ofLp 1 - y.ofLp 1) ^ 2 + (x.ofLp 2 - y.ofLp 2) ^ 2)⁻¹
 have q := sqrt_le_iff.2 h.2
 --> q : √((x.ofLp 0 - y.ofLp 0) ^ 2 + (x.ofLp 1 - y.ofLp 1) ^ 2 + (x.ofLp 2 - y.ofLp 2) ^ 2)⁻¹ ≤ b
 exact ⟨p,q,p,q⟩
lemma sepa (i j) (a:i<5) (b:j<5) (n:i≠j) : oo i*oo j=0 ∧ JJ (oo i*oo i) (oo j*oo j)=1/‖cc j-cc i‖ := by
 apply Jd (rp i) (rp j); rw [nrm]; apply le_sqrt_of_sq_le
 --> ⊢ (rr i + rr j) ^ 2 ≤ ((cc j).ofLp 0 - (cc i).ofLp 0) ^ 2 + ((cc j).ofLp 1 - (cc i).ofLp 1) ^ 2 + ((cc j).ofLp 2 - (cc i).ofLp 2) ^ 2
 interval_cases i <;> interval_cases j <;> first | omega | (simp [rr,cc] <;> norm_num)
lemma orbs (n) (h:n≤5) : Orbitals n oo := ⟨fun i _ => obt (rp i) _,fun i a j b => by
 --> ⊢ ∫ (y : Space), oo i y * oo j y = if i = j then 1 else 0
 split_ifs with e
 --> e : i = j  ⊢ ∫ (y : Space), oo i y * oo j y = 1
 · simpa [e,sq,oo] using obn (rp j) (cc j)
 --> e : ¬i = j  ⊢ ∫ (y : Space), oo i y * oo j y = 0
 · change ∫ y,(oo i*oo j) y=0
   rw [(sepa i j (by omega) (by omega) e).1]; /-> ⊢ ∫ (y : Space), 0 y = 0 -/ simp⟩
lemma ins (i) (h:i<5) (x) (n:oo i x≠0) : x∈region := by
 have l : ‖x-cc i‖<rr i := not_le.1 fun l => n (prz l)
 have k (k) : |x k-cc i k|<rr i := (PiLp.norm_apply_le (x-cc i) k).trans_lt l
 have a:=k 0; have b:=k 1; have c:=k 2
 --> a : |x.ofLp 0 - (cc i).ofLp 0| < rr i;  b : |x.ofLp 1 - (cc i).ofLp 1| < rr i
 --> c : |x.ofLp 2 - (cc i).ofLp 2| < rr i
 interval_cases i <;> simp [cc,rr,abs_lt,region] at a b c ⊢ <;> refine ⟨⟨?_,?_⟩,⟨?_,?_⟩,?_,?_⟩ <;> linarith [a.1,a.2,b.1,b.2,c.1,c.2]
def uu (i:ℕ) (a:Fin 4) := if (i=0∧a=0)∨(i=1∧a=2)∨(i=2∧a=3) then 4.5/rr i else 1/‖PP a-cc i‖
lemma hone (i) (h:i<5) : form₁ vv (oo i) (oo i)=10.8/rr i^2-(5*uu i 0+uu i 1+2*uu i 2+2*uu i 3) := by
 have t : Trial (oo i) := obt (rp i) _
 have u (a) : ∫ x,oo i x^2/‖x-PP a‖=uu i a := by
  unfold uu; split_ifs with e
  --> e : i = 0 ∧ a = 0 ∨ i = 1 ∧ a = 2 ∨ i = 2 ∧ a = 3
  --> ⊢ ∫ (x : Space), oo i x ^ 2 / ‖x - PP a‖ = 4.5 / rr i
  · have : PP a=cc i := by rcases e with ⟨rfl,rfl⟩|⟨rfl,rfl⟩|⟨rfl,rfl⟩ <;> rfl
    rw [this]; /-> ⊢ ∫ (x : Space), oo i x ^ 2 / ‖x - cc i‖ = 4.5 / rr i -/ exact Uc (rp i) _
  --> e : ¬(i = 0 ∧ a = 0 ∨ i = 1 ∧ a = 2 ∨ i = 2 ∧ a = 3)
  --> ⊢ ∫ (x : Space), oo i x ^ 2 / ‖x - PP a‖ = 1 / ‖PP a - cc i‖
  apply Uo (rp i); rw [nrm]; apply le_sqrt_of_sq_le
  --> ⊢ rr i ^ 2 ≤ ((PP a).ofLp 0 - (cc i).ofLp 0) ^ 2 + ((PP a).ofLp 1 - (cc i).ofLp 1) ^ 2 + ((PP a).ofLp 2 - (cc i).ofLp 2) ^ 2
  interval_cases i <;> fin_cases a <;> first | exact absurd (by decide) e | (simp [rr,cc,PP] <;> norm_num)
 have e (x) : vv x*oo i x^2= -(5*(oo i x^2/‖x-PP 0‖)+oo i x^2/‖x-PP 1‖+2*(oo i x^2/‖x-PP 2‖)+2*(oo i x^2/‖x-PP 3‖)) := by unfold vv; /-> ⊢ -(5 / ‖x - PP 0‖ + 1 / ‖x - PP 1‖ + 2 / ‖x - PP 2‖ + 2 / ‖x - PP 3‖) * oo i x ^ 2 = … -/ ring
 rw [form₁_self (by unfold vv; fun_prop) t]
 --> ⊢ (∫ (x : Space), gradSq (oo i) x) / 2 + ∫ (x : Space), vv x * oo i x ^ 2 = …
 simp (disch:=fun_prop) only [e,integral_neg,integral_add,integral_const_mul,u]
 --> ⊢ … + -… = 10.8 / rr i ^ 2 - (5 * uu i 0 + uu i 1 + 2 * uu i 2 + 2 * uu i 3)
 rw [oo,obk (rp i)]; /-> ⊢ 21.6 / rr i ^ 2 / 2 + … = … -/ ring
set_option maxHeartbeats 4000000 in
lemma ene : 7.935≤nuclearRepulsion nuclei ∧ (molecule 9 5 nuclei).energy (occupy 9 5 oo oo)< -19.2 := by
 rw [←form_self,(elements_molecule 9 5 nuclei).single (orbs 5 le_rfl) (orbs 4 (by omega)) rfl]
 have j (a b:Space→ℝ) : ∫ y,∫ z,a y*b z/‖y-z‖=JJ a b := rfl
 have z : JJ 0 0=0 := by simp [JJ]
 have s (i) : JJ (oo i*oo i) (oo i*oo i)≤4.5/rr i := Js (rp i) _
 have p := fun i j a b n => (sepa i j a b n).1
 --> p : ∀ (i j : ℕ), i < 5 → j < 5 → i ≠ j → oo i * oo j = 0  ⊢ (long)
 have q := fun i j a b n => (sepa i j a b n).2
 --> q : ∀ (i j : ℕ), i < 5 → j < 5 → i ≠ j → JJ (oo i * oo i) (oo j * oo j) = 1 / ‖cc j - cc i‖  ⊢ (long)
 simp only [j,vve,neg_neg,Finset.sum_range_succ,Finset.sum_range_zero]
 simp (disch:=omega) only [p,q,z,hone]
 have a:=s 0; have b:=s 1; have c:=s 2; have d:=s 3
 --> a : JJ (oo 0 * oo 0) (oo 0 * oo 0) ≤ 4.5 / rr 0;  b : JJ (oo 1 * oo 1) (oo 1 * oo 1) ≤ 4.5 / rr 1
 --> c : JJ (oo 2 * oo 2) (oo 2 * oo 2) ≤ 4.5 / rr 2;  d : JJ (oo 3 * oo 3) (oo 3 * oo 3) ≤ 4.5 / rr 3
 --> ⊢ (long)
 simp [uu,rr,cc,PP,nuclearRepulsion,nuclei,div_eq_mul_inv] at a b c d ⊢
 --> a : JJ (oo 0 * oo 0) (oo 0 * oo 0) ≤ 4.5 * 1.06⁻¹;  b : JJ (oo 1 * oo 1) (oo 1 * oo 1) ≤ 4.5 * 2.63⁻¹
 --> c : JJ (oo 2 * oo 2) (oo 2 * oo 2) ≤ 4.5 * 2.63⁻¹;  d : JJ (oo 3 * oo 3) (oo 3 * oo 3) ≤ 4.5 * 2.94⁻¹
 --> ⊢ (long)
 obtain ⟨_,_,_,_⟩ := ib (!₂[-1.817, -2.013, 0]:Space) (!₂[0.412, -1.495, 0]:Space) 0.43698 0.43699 (by simp; /-> ⊢ 0.43698 ^ 2 ≤ ((-1.817 - 0.412) ^ 2 + (-2.013 + 1.495) ^ 2)⁻¹ ∧ 0 ≤ 0.43699 ∧ ((-1.817 - 0.412) ^ 2 + (-2.013 + 1.495) ^ 2)⁻¹ ≤ 0.43699 ^ 2 -/ norm_num)
 --> left✝² : 0.43698 ≤ ‖!₂[-1.817, -2.013, 0] - !₂[0.412, -1.495, 0]‖⁻¹
 --> left✝¹ : ‖!₂[-1.817, -2.013, 0] - !₂[0.412, -1.495, 0]‖⁻¹ ≤ 0.43699
 --> left✝ : 0.43698 ≤ ‖!₂[0.412, -1.495, 0] - !₂[-1.817, -2.013, 0]‖⁻¹
 --> right✝ : ‖!₂[0.412, -1.495, 0] - !₂[-1.817, -2.013, 0]‖⁻¹ ≤ 0.43699  ⊢ (long)
 obtain ⟨_,_,_,_⟩ := ib (!₂[-1.817, -2.013, 0]:Space) (!₂[-0.061, 2.372, 2.634]:Space) 0.1849 0.18491 (by simp; /-> ⊢ 0.1849 ^ 2 ≤ ((-1.817 + 61e-3) ^ 2 + (-2.013 - 2.372) ^ 2 + 2.634 ^ 2)⁻¹ ∧ 0 ≤ 0.18491 ∧ ((-1.817 + 61e-3) ^ 2 + (-2.013 - 2.372) ^ 2 + 2.634 ^ 2)⁻¹ ≤ 0.18491 ^ 2 -/ norm_num)
 --> left✝² : 0.1849 ≤ ‖!₂[-1.817, -2.013, 0] - !₂[-61e-3, 2.372, 2.634]‖⁻¹
 --> left✝¹ : ‖!₂[-1.817, -2.013, 0] - !₂[-61e-3, 2.372, 2.634]‖⁻¹ ≤ 0.18491
 --> left✝ : 0.1849 ≤ ‖!₂[-61e-3, 2.372, 2.634] - !₂[-1.817, -2.013, 0]‖⁻¹
 --> right✝ : ‖!₂[-61e-3, 2.372, 2.634] - !₂[-1.817, -2.013, 0]‖⁻¹ ≤ 0.18491  ⊢ (long)
 obtain ⟨_,_,_,_⟩ := ib (!₂[-1.817, -2.013, 0]:Space) (!₂[-0.061, 2.372, -2.634]:Space) 0.1849 0.18491 (by simp; norm_num)
 --> left✝² : 0.1849 ≤ ‖!₂[-1.817, -2.013, 0] - !₂[-61e-3, 2.372, -2.634]‖⁻¹
 --> left✝¹ : ‖!₂[-1.817, -2.013, 0] - !₂[-61e-3, 2.372, -2.634]‖⁻¹ ≤ 0.18491
 --> left✝ : 0.1849 ≤ ‖!₂[-61e-3, 2.372, -2.634] - !₂[-1.817, -2.013, 0]‖⁻¹
 --> right✝ : ‖!₂[-61e-3, 2.372, -2.634] - !₂[-1.817, -2.013, 0]‖⁻¹ ≤ 0.18491  ⊢ (long)
 obtain ⟨_,_,_,_⟩ := ib (!₂[-1.817, -2.013, 0]:Space) (!₂[-1.45, -3.5, 2.95]:Space) 0.30085 0.30086 (by simp; /-> ⊢ 0.30085 ^ 2 ≤ ((-1.817 + 1.45) ^ 2 + (-2.013 + 3.5) ^ 2 + 2.95 ^ 2)⁻¹ ∧ 0 ≤ 0.30086 ∧ ((-1.817 + 1.45) ^ 2 + (-2.013 + 3.5) ^ 2 + 2.95 ^ 2)⁻¹ ≤ 0.30086 ^ 2 -/ norm_num)
 --> left✝² : 0.30085 ≤ ‖!₂[-1.817, -2.013, 0] - !₂[-1.45, -3.5, 2.95]‖⁻¹
 --> left✝¹ : ‖!₂[-1.817, -2.013, 0] - !₂[-1.45, -3.5, 2.95]‖⁻¹ ≤ 0.30086
 --> left✝ : 0.30085 ≤ ‖!₂[-1.45, -3.5, 2.95] - !₂[-1.817, -2.013, 0]‖⁻¹
 --> right✝ : ‖!₂[-1.45, -3.5, 2.95] - !₂[-1.817, -2.013, 0]‖⁻¹ ≤ 0.30086  ⊢ (long)
 obtain ⟨_,_,_,_⟩ := ib (!₂[-1.817, -2.013, 0]:Space) (!₂[-1.45, -3.5, -2.95]:Space) 0.30085 0.30086 (by simp; norm_num)
 --> left✝² : 0.30085 ≤ ‖!₂[-1.817, -2.013, 0] - !₂[-1.45, -3.5, -2.95]‖⁻¹
 --> left✝¹ : ‖!₂[-1.817, -2.013, 0] - !₂[-1.45, -3.5, -2.95]‖⁻¹ ≤ 0.30086
 --> left✝ : 0.30085 ≤ ‖!₂[-1.45, -3.5, -2.95] - !₂[-1.817, -2.013, 0]‖⁻¹
 --> right✝ : ‖!₂[-1.45, -3.5, -2.95] - !₂[-1.817, -2.013, 0]‖⁻¹ ≤ 0.30086  ⊢ (long)
 obtain ⟨_,_,_,_⟩ := ib (!₂[-0.061, 2.372, 2.634]:Space) (!₂[0.412, -1.495, 0]:Space) 0.21264 0.21265 (by simp; /-> ⊢ 0.21264 ^ 2 ≤ ((-61e-3 - 0.412) ^ 2 + (2.372 + 1.495) ^ 2 + 2.634 ^ 2)⁻¹ ∧ 0 ≤ 0.21265 ∧ ((-61e-3 - 0.412) ^ 2 + (2.372 + 1.495) ^ 2 + 2.634 ^ 2)⁻¹ ≤ 0.21265 ^ 2 -/ norm_num)
 --> left✝² : 0.21264 ≤ ‖!₂[-61e-3, 2.372, 2.634] - !₂[0.412, -1.495, 0]‖⁻¹
 --> left✝¹ : ‖!₂[-61e-3, 2.372, 2.634] - !₂[0.412, -1.495, 0]‖⁻¹ ≤ 0.21265
 --> left✝ : 0.21264 ≤ ‖!₂[0.412, -1.495, 0] - !₂[-61e-3, 2.372, 2.634]‖⁻¹
 --> right✝ : ‖!₂[0.412, -1.495, 0] - !₂[-61e-3, 2.372, 2.634]‖⁻¹ ≤ 0.21265  ⊢ (long)
 obtain ⟨_,_,_,_⟩ := ib (!₂[-0.061, 2.372, -2.634]:Space) (!₂[0.412, -1.495, 0]:Space) 0.21264 0.21265 (by simp; norm_num)
 --> left✝² : 0.21264 ≤ ‖!₂[-61e-3, 2.372, -2.634] - !₂[0.412, -1.495, 0]‖⁻¹
 --> left✝¹ : ‖!₂[-61e-3, 2.372, -2.634] - !₂[0.412, -1.495, 0]‖⁻¹ ≤ 0.21265
 --> left✝ : 0.21264 ≤ ‖!₂[0.412, -1.495, 0] - !₂[-61e-3, 2.372, -2.634]‖⁻¹
 --> right✝ : ‖!₂[0.412, -1.495, 0] - !₂[-61e-3, 2.372, -2.634]‖⁻¹ ≤ 0.21265  ⊢ (long)
 obtain ⟨_,_,_,_⟩ := ib (!₂[-0.061, 2.372, -2.634]:Space) (!₂[-0.061, 2.372, 2.634]:Space) 0.18982 0.18983 (by simp; /-> ⊢ 0.18982 ^ 2 ≤ ((-2.634 - 2.634) ^ 2)⁻¹ ∧ 0 ≤ 0.18983 ∧ ((-2.634 - 2.634) ^ 2)⁻¹ ≤ 0.18983 ^ 2 -/ norm_num)
 --> left✝² : 0.18982 ≤ ‖!₂[-61e-3, 2.372, -2.634] - !₂[-61e-3, 2.372, 2.634]‖⁻¹
 --> left✝¹ : ‖!₂[-61e-3, 2.372, -2.634] - !₂[-61e-3, 2.372, 2.634]‖⁻¹ ≤ 0.18983
 --> left✝ : 0.18982 ≤ ‖!₂[-61e-3, 2.372, 2.634] - !₂[-61e-3, 2.372, -2.634]‖⁻¹
 --> right✝ : ‖!₂[-61e-3, 2.372, 2.634] - !₂[-61e-3, 2.372, -2.634]‖⁻¹ ≤ 0.18983  ⊢ (long)
 obtain ⟨_,_,_,_⟩ := ib (!₂[-1.45, -3.5, 2.95]:Space) (!₂[0.412, -1.495, 0]:Space) 0.24853 0.24854 (by simp; /-> ⊢ 0.24853 ^ 2 ≤ ((-1.45 - 0.412) ^ 2 + (-3.5 + 1.495) ^ 2 + 2.95 ^ 2)⁻¹ ∧ 0 ≤ 0.24854 ∧ ((-1.45 - 0.412) ^ 2 + (-3.5 + 1.495) ^ 2 + 2.95 ^ 2)⁻¹ ≤ 0.24854 ^ 2 -/ norm_num)
 --> left✝² : 0.24853 ≤ ‖!₂[-1.45, -3.5, 2.95] - !₂[0.412, -1.495, 0]‖⁻¹
 --> left✝¹ : ‖!₂[-1.45, -3.5, 2.95] - !₂[0.412, -1.495, 0]‖⁻¹ ≤ 0.24854
 --> left✝ : 0.24853 ≤ ‖!₂[0.412, -1.495, 0] - !₂[-1.45, -3.5, 2.95]‖⁻¹
 --> right✝ : ‖!₂[0.412, -1.495, 0] - !₂[-1.45, -3.5, 2.95]‖⁻¹ ≤ 0.24854  ⊢ (long)
 obtain ⟨_,_,_,_⟩ := ib (!₂[-1.45, -3.5, 2.95]:Space) (!₂[-0.061, 2.372, 2.634]:Space) 0.16549 0.1655 (by simp; /-> ⊢ 0.16549 ^ 2 ≤ ((-1.45 + 61e-3) ^ 2 + (-3.5 - 2.372) ^ 2 + (2.95 - 2.634) ^ 2)⁻¹ ∧ 0 ≤ 0.1655 ∧ ((-1.45 + 61e-3) ^ 2 + (-3.5 - 2.372) ^ 2 + (2.95 - 2.634) ^ 2)⁻¹ ≤ 0.1655 ^ 2 -/ norm_num)
 --> left✝² : 0.16549 ≤ ‖!₂[-1.45, -3.5, 2.95] - !₂[-61e-3, 2.372, 2.634]‖⁻¹
 --> left✝¹ : ‖!₂[-1.45, -3.5, 2.95] - !₂[-61e-3, 2.372, 2.634]‖⁻¹ ≤ 0.1655
 --> left✝ : 0.16549 ≤ ‖!₂[-61e-3, 2.372, 2.634] - !₂[-1.45, -3.5, 2.95]‖⁻¹
 --> right✝ : ‖!₂[-61e-3, 2.372, 2.634] - !₂[-1.45, -3.5, 2.95]‖⁻¹ ≤ 0.1655  ⊢ (long)
 obtain ⟨_,_,_,_⟩ := ib (!₂[-1.45, -3.5, 2.95]:Space) (!₂[-0.061, 2.372, -2.634]:Space) 0.12163 0.12164 (by simp; /-> ⊢ 0.12163 ^ 2 ≤ ((-1.45 + 61e-3) ^ 2 + (-3.5 - 2.372) ^ 2 + (2.95 + 2.634) ^ 2)⁻¹ ∧ 0 ≤ 0.12164 ∧ ((-1.45 + 61e-3) ^ 2 + (-3.5 - 2.372) ^ 2 + (2.95 + 2.634) ^ 2)⁻¹ ≤ 0.12164 ^ 2 -/ norm_num)
 --> left✝² : 0.12163 ≤ ‖!₂[-1.45, -3.5, 2.95] - !₂[-61e-3, 2.372, -2.634]‖⁻¹
 --> left✝¹ : ‖!₂[-1.45, -3.5, 2.95] - !₂[-61e-3, 2.372, -2.634]‖⁻¹ ≤ 0.12164
 --> left✝ : 0.12163 ≤ ‖!₂[-61e-3, 2.372, -2.634] - !₂[-1.45, -3.5, 2.95]‖⁻¹
 --> right✝ : ‖!₂[-61e-3, 2.372, -2.634] - !₂[-1.45, -3.5, 2.95]‖⁻¹ ≤ 0.12164  ⊢ (long)
 obtain ⟨_,_,_,_⟩ := ib (!₂[-1.45, -3.5, -2.95]:Space) (!₂[0.412, -1.495, 0]:Space) 0.24853 0.24854 (by simp; norm_num)
 --> left✝² : 0.24853 ≤ ‖!₂[-1.45, -3.5, -2.95] - !₂[0.412, -1.495, 0]‖⁻¹
 --> left✝¹ : ‖!₂[-1.45, -3.5, -2.95] - !₂[0.412, -1.495, 0]‖⁻¹ ≤ 0.24854
 --> left✝ : 0.24853 ≤ ‖!₂[0.412, -1.495, 0] - !₂[-1.45, -3.5, -2.95]‖⁻¹
 --> right✝ : ‖!₂[0.412, -1.495, 0] - !₂[-1.45, -3.5, -2.95]‖⁻¹ ≤ 0.24854  ⊢ (long)
 obtain ⟨_,_,_,_⟩ := ib (!₂[-1.45, -3.5, -2.95]:Space) (!₂[-0.061, 2.372, 2.634]:Space) 0.12163 0.12164 (by simp; /-> ⊢ 0.12163 ^ 2 ≤ ((-1.45 + 61e-3) ^ 2 + (-3.5 - 2.372) ^ 2 + (-2.95 - 2.634) ^ 2)⁻¹ ∧ 0 ≤ 0.12164 ∧ ((-1.45 + 61e-3) ^ 2 + (-3.5 - 2.372) ^ 2 + (-2.95 - 2.634) ^ 2)⁻¹ ≤ 0.12164 ^ 2 -/ norm_num)
 --> left✝² : 0.12163 ≤ ‖!₂[-1.45, -3.5, -2.95] - !₂[-61e-3, 2.372, 2.634]‖⁻¹
 --> left✝¹ : ‖!₂[-1.45, -3.5, -2.95] - !₂[-61e-3, 2.372, 2.634]‖⁻¹ ≤ 0.12164
 --> left✝ : 0.12163 ≤ ‖!₂[-61e-3, 2.372, 2.634] - !₂[-1.45, -3.5, -2.95]‖⁻¹
 --> right✝ : ‖!₂[-61e-3, 2.372, 2.634] - !₂[-1.45, -3.5, -2.95]‖⁻¹ ≤ 0.12164  ⊢ (long)
 obtain ⟨_,_,_,_⟩ := ib (!₂[-1.45, -3.5, -2.95]:Space) (!₂[-0.061, 2.372, -2.634]:Space) 0.16549 0.1655 (by simp; /-> ⊢ 0.16549 ^ 2 ≤ ((-1.45 + 61e-3) ^ 2 + (-3.5 - 2.372) ^ 2 + (-2.95 + 2.634) ^ 2)⁻¹ ∧ 0 ≤ 0.1655 ∧ ((-1.45 + 61e-3) ^ 2 + (-3.5 - 2.372) ^ 2 + (-2.95 + 2.634) ^ 2)⁻¹ ≤ 0.1655 ^ 2 -/ norm_num)
 --> left✝² : 0.16549 ≤ ‖!₂[-1.45, -3.5, -2.95] - !₂[-61e-3, 2.372, -2.634]‖⁻¹
 --> left✝¹ : ‖!₂[-1.45, -3.5, -2.95] - !₂[-61e-3, 2.372, -2.634]‖⁻¹ ≤ 0.1655
 --> left✝ : 0.16549 ≤ ‖!₂[-61e-3, 2.372, -2.634] - !₂[-1.45, -3.5, -2.95]‖⁻¹
 --> right✝ : ‖!₂[-61e-3, 2.372, -2.634] - !₂[-1.45, -3.5, -2.95]‖⁻¹ ≤ 0.1655  ⊢ (long)
 obtain ⟨_,_,_,_⟩ := ib (!₂[-1.45, -3.5, -2.95]:Space) (!₂[-1.45, -3.5, 2.95]:Space) 0.16949 0.1695 (by simp; /-> ⊢ 0.16949 ^ 2 ≤ ((-2.95 - 2.95) ^ 2)⁻¹ ∧ 0 ≤ 0.1695 ∧ ((-2.95 - 2.95) ^ 2)⁻¹ ≤ 0.1695 ^ 2 -/ norm_num)
 --> left✝² : 0.16949 ≤ ‖!₂[-1.45, -3.5, -2.95] - !₂[-1.45, -3.5, 2.95]‖⁻¹
 --> left✝¹ : ‖!₂[-1.45, -3.5, -2.95] - !₂[-1.45, -3.5, 2.95]‖⁻¹ ≤ 0.1695
 --> left✝ : 0.16949 ≤ ‖!₂[-1.45, -3.5, 2.95] - !₂[-1.45, -3.5, -2.95]‖⁻¹
 --> right✝ : ‖!₂[-1.45, -3.5, 2.95] - !₂[-1.45, -3.5, -2.95]‖⁻¹ ≤ 0.1695  ⊢ (long)
 constructor <;> linarith
abbrev SS (u) := (molecule 9 u nuclei).confine region
lemma exs : ∃ f,(SS 5).IsState f ∧ (SS 5).energy f< -19.2 := by
 obtain ⟨t,p,n⟩ := occupy_spec (N:=9) (orbs 5 le_rfl) (orbs 4 (by omega)) rfl
 --> t : Trial (occupy 9 5 oo oo);  p : Pauli 5 (occupy 9 5 oo oo)
 --> n : ∫ (x : Config 9), occupy 9 5 oo oo x ^ 2 = 1
 have a : Admits (SS 5).Allowed (occupy 9 5 oo oo) := admits_confined t p fun x h i => by
  --> x : Config 9;  h : occupy 9 5 oo oo x ≠ 0;  i : Fin 9  ⊢ x i ∈ region
  by_contra o; apply h
  --> o : x i ∉ region  ⊢ occupy 9 5 oo oo x = 0
  have z (k) (l:k<5) : oo k (x i)=0 := not_not.1 (mt (ins k l _) o)
  unfold occupy slater
  --> ⊢ (Matrix.of fun i k => sameSpin 5 i k * (fun i => if ↑i < 5 then oo ↑i else oo (↑i - 5)) k (x i)).det / √(Slater.count 9 5) = 0
  rw [Matrix.det_eq_zero_of_row_eq_zero i,zero_div]
  --> ⊢ ∀ (j : Fin 9), Matrix.of (fun i k => …) i j = 0
  intro k; simp only [Matrix.of_apply]; /-> k : Fin 9  ⊢ sameSpin 5 i k * (if ↑k < 5 then oo ↑k else oo (↑k - 5)) (x i) = 0 -/ split_ifs <;> rw [z _ (by omega),mul_zero]
 have r : QM.Regular (SS 5) := (regular_molecule 9 5 nuclei).restrict a (by rw [n]; norm_num) (fun t f g _ _ a b x h => by
  --> t : ℝ;  f g : Config 9 → ℝ;  x✝¹ : Test f;  x✝ : Test g
  --> a : ∀ (x : Fin 9 → Space), f x ≠ 0 → ∀ (i : Fin 9), x i ∈ region
  --> b : ∀ (x : Fin 9 → Space), g x ≠ 0 → ∀ (i : Fin 9), x i ∈ region;  x : Fin 9 → Space
  --> h : (fun x => t * f x + g x) x ≠ 0  ⊢ ∀ (i : Fin 9), x i ∈ region
  by_cases e:f x=0
  --> e : f x = 0
  · exact b x (by simpa [e] using h)
  --> e : ¬f x = 0
  · exact a x e)
 have l := r.groundEnergy_lt (E:=-19.2) a (by rw [n,mul_one]; /-> ⊢ (SS 5).energy (occupy 9 5 oo oo) < -19.2 -/ exact ene.2)
 --> l : (SS 5).groundEnergy < -19.2
 by_contra! h
 --> h : ∀ (f : (Fin 9 → Space) → ℝ), (SS 5).IsState f → -19.2 ≤ (SS 5).energy f  ⊢ False
 exact l.not_ge (r.le_groundEnergy_iff_states.2 h)
def ZS (u) := {Z | ∃ (n:ℕ) (f:Fin n→ Config 9→ℝ),(∀ a,(SS u).IsState (f a)) ∧ (∀ a b,a≠b→∫ x,f a x*f b x=0) ∧ Z=∑ a,exp (-(SS u).energy (f a)/0.32)}
lemma zb (u) (l:u≤9) : ∀ z∈ZS u,z≤exp 298.125*(2*1432.992^9) := by
 rintro _ ⟨n,f,h,o,rfl⟩
 --> n : ℕ;  f : Fin n → Config 9 → ℝ;  h : ∀ (a : Fin n), (SS u).IsState (f a)
 --> o : ∀ (a b : Fin n), a ≠ b → ∫ (x : Config 9), f a x * f b x = 0
 --> ⊢ ∑ a, rexp (-(SS u).energy (f a) / 0.32) ≤ rexp 298.125 * (2 * 1432.992 ^ 9)
 have t (a) : Test (f a) := ⟨(h a).1,(h a).2.1⟩
 refine le_trans ?_ (mul_le_mul_of_nonneg_left (trace f t (fun a => (h a).2.2.2) o fun a x b => ?_) (exp_pos _).le)
 --> ⊢ ∑ a, rexp (-(SS u).energy (f a) / 0.32) ≤ rexp 298.125 * ∑ a, rexp (-(KK (f a) / (4 * π)))
 · rw [Finset.mul_sum]; refine Finset.sum_le_sum fun a _ => ?_
   --> a : Fin n;  x✝ : a ∈ Finset.univ
   --> ⊢ rexp (-(SS u).energy (f a) / 0.32) ≤ rexp 298.125 * rexp (-(KK (f a) / (4 * π)))
   rw [←exp_add,exp_le_exp]
   --> ⊢ -(SS u).energy (f a) / 0.32 ≤ 298.125 + -(KK (f a) / (4 * π))
   have : _+0.0255*KK (f a)≤(SS u).energy (f a) := low l (t a) (h a).2.2.1.1 (h a).2.2.2
   --> this : nuclearRepulsion nuclei - 103.335 + 255e-4 * KK (f a) ≤ (SS u).energy (f a)
   have k : 0≤KK (f a) := by unfold KK gradSqOf; /-> ⊢ 0 ≤ ∑ i, ∫ (x : Config 9), ∑ k, pd (unitOf i k) (f a) x ^ 2 -/ positivity
   have : KK (f a)/(4*π)≤0.0796*KK (f a) := by rw [div_le_iff₀ (by positivity)]; /-> ⊢ KK (f a) ≤ 796e-4 * KK (f a) * (4 * π) -/ nlinarith [pi_gt_d4]
   rw [show (0.32:ℝ)=8/25 by norm_num]; /-> ⊢ -(SS u).energy (f a) / (8 / 25) ≤ 298.125 + -(KK (f a) / (4 * π)) -/ linarith [ene.1]
 --> a : Fin n;  x : Config 9;  b : x ∉ BX  ⊢ f a x = 0
 · by_contra e; apply b; intro i _
   --> e : ¬f a x = 0;  i : Fin 9;  a✝ : i ∈ Set.univ  ⊢ x i ∈ (fun x => WithLp.ofLp ⁻¹' Set.Icc (-ww) ww) i
   obtain ⟨p,q,r⟩ := (h a).2.2.1.2 x e i
   --> p : |(x i).ofLp 0| < 4.4;  q : |(x i).ofLp 1| < 6.9;  r : |(x i).ofLp 2| < 5.9
   have this (k:Fin 3) : |x i k|≤ww k := by fin_cases k; /-> ⊢ |(x i).ofLp ((fun i => i) ⟨0, ⋯⟩)| ≤ ww ((fun i => i) ⟨0, ⋯⟩) -/ exacts [p.le,q.le,r.le]
   exact ⟨fun k => (abs_le.1 (this k)).1,fun k => (abs_le.1 (this k)).2⟩
end
theorem main : Facts → Claim (-117.3) ∧ ¬Claim (-19.2) := by
 intro _
 --> a✝ : Facts
 obtain ⟨f,s,e⟩ := exs
 --> f : (Fin 9 → Space) → ℝ;  s : (SS 5).IsState f;  e : (SS 5).energy f < -19.2
 let Z := ∑ u∈Finset.range 10,sSup (ZS u)
 have q : quantity= -0.32*log Z := rfl
 have a : exp (-(SS 5).energy f/0.32)≤Z := by
  refine le_trans (le_csSup ⟨_,zb 5 (by omega)⟩ ⟨1,fun _=>f,fun _=>s,fun a b h => by omega,by simp⟩) (Finset.single_le_sum (f:=fun u => sSup (ZS u)) (fun u _ => Real.sSup_nonneg ?_) (by simp))
  --> u : ℕ;  x✝ : u ∈ Finset.range 10  ⊢ ∀ x ∈ ZS u, 0 ≤ x
  rintro _ ⟨n,f,h,o,rfl⟩; /-> s : (SS 5).IsState f✝;  e : (SS 5).energy f✝ < -19.2;  n : ℕ;  f : Fin n → Config 9 → ℝ;  h : ∀ (a : Fin n), (SS u).IsState (f a);  o : ∀ (a b : Fin n), a ≠ b → ∫ (x : Config 9), f a x * f b x = 0  ⊢ 0 ≤ ∑ a, rexp (-(SS u).energy (f a) / 0.32) -/ positivity
 have b : Z≤exp 298.125*2^(98:ℕ)*1.61 := by
  refine (Finset.sum_le_sum fun u h => Real.sSup_le (zb u (by simp at h; omega)) (by positivity)).trans ?_
  --> ⊢ ∑ i ∈ Finset.range 10, rexp 298.125 * (2 * 1432.992 ^ 9) ≤ rexp 298.125 * 2 ^ 98 * 1.61
  simp; /-> ⊢ 10 * (rexp 298.125 * (2 * 1432.992 ^ 9)) ≤ rexp 298.125 * 2 ^ 98 * 1.61 -/ linarith [exp_pos 298.125]
 have c := log_le_log (exp_pos _) a
 --> c : log (rexp (-(SS 5).energy f / 0.32)) ≤ log Z
 have d := log_le_log ((exp_pos _).trans_le a) b
 --> d : log Z ≤ log (rexp 298.125 * 2 ^ 98 * 1.61)
 rw [log_mul (by positivity) (by positivity),log_mul (by positivity) (by positivity),log_pow] at d
 --> d : log Z ≤ log (rexp 298.125) + ↑98 * log 2 + log 1.61
 rw [log_exp] at c d
 --> c : -(SS 5).energy f / 0.32 ≤ log Z;  d : log Z ≤ 298.125 + ↑98 * log 2 + log 1.61
 have : log 1.61≤0.5 := (log_le_iff_le_exp (by norm_num)).2 (le_trans (by norm_num) (quadratic_le_exp_of_nonneg (by norm_num)))
 push_cast at d
 --> d : log Z ≤ 298.125 + 98 * log 2 + log 1.61
 rw [show (0.32:ℝ)=8/25 by norm_num] at c
 --> c : -(SS 5).energy f / (8 / 25) ≤ log Z
 simp only [Claim,q,not_le]; /-> ⊢ -117.3 ≤ -0.32 * log Z ∧ -0.32 * log Z < -19.2 -/ constructor <;> linarith [log_two_lt_d9]
end
```
